# Three negative kaons and one neon-20 nucleus: energy: bounds proved in Lean

## Problem

I want rigorous lower and upper bounds on the ground-state energy of three negative kaons and one neon-20 nucleus, in hartree. The Hamiltonian is the nonrelativistic Coulomb one for point charges, with no other interaction. All the particles move, and the Lean file below gives their masses in electron masses. Each negative kaon is a boson of spin 0.

## Result

The exact value is between -124228.9638386407937600 and -124228.963260416031920. The bounds differ by 4.7e-9 of the size of the lower one.

## The claim in Lean 4

```lean
import Mathlib

open MeasureTheory

abbrev Space := EuclideanSpace ℝ (Fin 3)

/-- `N` quantum particles: their masses, their potential energy, and a condition on their wave function. -/
structure Particles (N : ℕ) where
  mass : Fin N → ℝ
  potential : (Fin N → Space) → ℝ
  Allowed : ((Fin N → Space) → ℝ) → Prop

def Particles.IsState {N : ℕ} (S : Particles N) (ψ : (Fin N → Space) → ℝ) : Prop :=
  ContDiff ℝ (⊤ : ℕ∞) ψ ∧ HasCompactSupport ψ ∧ S.Allowed ψ ∧ ∫ x, ψ x ^ 2 = 1

noncomputable def kinetic {N : ℕ} (mass : Fin N → ℝ) (ψ : (Fin N → Space) → ℝ)
    (x : Fin N → Space) : ℝ :=
  ∑ i, ∑ k, fderiv ℝ ψ x (Pi.single i (EuclideanSpace.single k 1)) ^ 2 / (2 * mass i)

noncomputable def Particles.energy {N : ℕ} (S : Particles N) (ψ : (Fin N → Space) → ℝ) : ℝ :=
  ∫ x, (kinetic S.mass ψ x + S.potential x * ψ x ^ 2)

noncomputable def Particles.groundEnergy {N : ℕ} (S : Particles N) : ℝ :=
  sInf (S.energy '' {ψ | S.IsState ψ})

/-- The Pauli principle for electrons, of which the first `up` have spin up and the rest spin down. -/
def Pauli {N : ℕ} (up : ℕ) (ψ : (Fin N → Space) → ℝ) : Prop :=
  ∀ i j : Fin N, i ≠ j → (i.val < up ↔ j.val < up) → ∀ x, ψ (x ∘ Equiv.swap i j) = -ψ x

/-- The Coulomb energy of electrons at `x`, among nuclei given as (charge, position). -/
noncomputable def coulomb {N : ℕ} (nuclei : List (ℝ × Space)) (x : Fin N → Space) : ℝ :=
  ∑ i, ((∑ j ∈ Finset.Iio i, 1 / ‖x i - x j‖) - (nuclei.map fun n => n.1 / ‖x i - n.2‖).sum)

/-- The Coulomb repulsion of the nuclei, with each pair counted once. -/
noncomputable def nuclearRepulsion : List (ℝ × Space) → ℝ
  | [] => 0
  | n :: rest => (rest.map fun m => n.1 * m.1 / ‖n.2 - m.2‖).sum + nuclearRepulsion rest

/-- `N` electrons, `up` of them with spin up, among fixed nuclei. -/
noncomputable def molecule (N up : ℕ) (nuclei : List (ℝ × Space)) : Particles N where
  mass _ := 1
  potential x := coulomb nuclei x + nuclearRepulsion nuclei
  Allowed := Pauli up

/-- The same particles, with a further condition on their wave function. -/
def Particles.restrict {N : ℕ} (S : Particles N) (P : ((Fin N → Space) → ℝ) → Prop) : Particles N :=
  { S with Allowed := fun ψ => S.Allowed ψ ∧ P ψ }

/-- The same particles, with `V` added to their potential energy. -/
def Particles.perturb {N : ℕ} (S : Particles N) (V : (Fin N → Space) → ℝ) : Particles N :=
  { S with potential := fun x => S.potential x + V x }

/-- The energy levels, by the min-max principle. They are counted from 0, with multiplicity. -/
noncomputable def Particles.level {N : ℕ} (S : Particles N) (k : ℕ) : ℝ :=
  sInf {E | ∃ ψ : Fin (k + 1) → (Fin N → Space) → ℝ, ∀ c : Fin (k + 1) → ℝ, ∑ a, c a ^ 2 = 1 →
    S.IsState (∑ a, c a • ψ a) ∧ S.energy (∑ a, c a • ψ a) ≤ E}

noncomputable def mean {N : ℕ} (f ψ : (Fin N → Space) → ℝ) : ℝ :=
  ∫ x, f x * ψ x ^ 2

/-- The value of `A` in the ground state, or its least value if there are several: the lower limit of
`A ψ` as the energy of `ψ` tends to the lowest. -/
noncomputable def Particles.groundValue {N : ℕ} (S : Particles N) (A : ((Fin N → Space) → ℝ) → ℝ) : ℝ :=
  sSup {a | ∃ ε > 0, ∀ ψ, S.IsState ψ → S.energy ψ ≤ S.groundEnergy + ε → a ≤ A ψ}

/-- Moving point charges, among any fixed nuclei. Particles with the same label are identical and have
the same spin projection. They are bosons if that label is in `bosons`, and otherwise fermions. -/
noncomputable def moving (N : ℕ) (mass charge : Fin N → ℝ) (label : Fin N → ℕ) (bosons : List ℕ)
    (fixed : List (ℝ × Space)) : Particles N where
  mass := mass
  potential x := (∑ i, ((∑ j ∈ Finset.Iio i, charge i * charge j / ‖x i - x j‖) +
    (fixed.map fun n => charge i * n.1 / ‖x i - n.2‖).sum)) + nuclearRepulsion fixed
  Allowed ψ := ∀ i j, i ≠ j → label i = label j →
    ∀ x, ψ (x ∘ Equiv.swap i j) = if label i ∈ bosons then ψ x else -ψ x

noncomputable def particles : Particles 4 :=
  moving 4
    (mass := ![966.1, 966.1, 966.1, 36434])
    (charge := ![-1, -1, -1, 10])
    (label := ![0, 0, 0, 1])
    (bosons := [0]) (fixed := [])

noncomputable def quantity : ℝ :=
  particles.groundEnergy

def Claim (bound : ℝ) : Prop :=
  bound ≤ quantity
```

## Numerical facts

These assertions were checked in ball arithmetic. The proof assumes them, as the proposition `Facts` about exact real numbers, with their definitions in the namespace `Numerics`. A body of `...` stands for an array in the certificate.

```python
bits=64
def size()->Nat: ...
def aa(i:Nat,a:Nat)->Real: ...
def cc(i:Nat)->Real: ...
nn=size()
kk=966.1/36434
cp=2/sqrt(pi)
up=-1.285880998451672
mid=-1.2054405022184080
@table(6)
def ch(a:Nat)->Real:
    return -1 if a<3 else 0.1
def pm(p:Nat,a:Nat)->Nat:
    return ((0 if a==0 else 1 if a==1 else 2 if a==2 else 3 if a==3 else 4 if a==4 else 5) if p==0 else (0 if a==0 else 2 if a==1 else 1 if a==2 else 4 if a==3 else 3 if a==4 else 5) if p==1 else (1 if a==0 else 0 if a==1 else 2 if a==2 else 3 if a==3 else 5 if a==4 else 4) if p==2 else (1 if a==0 else 2 if a==1 else 0 if a==2 else 5 if a==3 else 3 if a==4 else 4) if p==3 else (2 if a==0 else 0 if a==1 else 1 if a==2 else 4 if a==3 else 5 if a==4 else 3) if p==4 else (2 if a==0 else 1 if a==1 else 0 if a==2 else 5 if a==3 else 4 if a==4 else 3))
@table(nn,6)
def bb(i:Nat,a:Nat)->Real:
    return (-2*(aa(i,0)**2*kk + aa(i,0)**2 + aa(i,0)*aa(i,1)*kk + aa(i,0)*aa(i,2)*kk + aa(i,0)*aa(i,3) + aa(i,0)*aa(i,4) - aa(i,1)*aa(i,3) - aa(i,2)*aa(i,4)) if a==0 else -2*(aa(i,0)*aa(i,1)*kk - aa(i,0)*aa(i,3) + aa(i,1)**2*kk + aa(i,1)**2 + aa(i,1)*aa(i,2)*kk + aa(i,1)*aa(i,3) + aa(i,1)*aa(i,5) - aa(i,2)*aa(i,5)) if a==1 else -2*(aa(i,0)*aa(i,2)*kk - aa(i,0)*aa(i,4) + aa(i,1)*aa(i,2)*kk - aa(i,1)*aa(i,5) + aa(i,2)**2*kk + aa(i,2)**2 + aa(i,2)*aa(i,4) + aa(i,2)*aa(i,5)) if a==2 else 2*aa(i,0)*aa(i,1)*kk - 2*aa(i,0)*aa(i,3) - 2*aa(i,1)*aa(i,3) - 4*aa(i,3)**2 - 2*aa(i,3)*aa(i,4) - 2*aa(i,3)*aa(i,5) + 2*aa(i,4)*aa(i,5) if a==3 else 2*aa(i,0)*aa(i,2)*kk - 2*aa(i,0)*aa(i,4) - 2*aa(i,2)*aa(i,4) - 2*aa(i,3)*aa(i,4) + 2*aa(i,3)*aa(i,5) - 4*aa(i,4)**2 - 2*aa(i,4)*aa(i,5) if a==4 else 2*aa(i,1)*aa(i,2)*kk - 2*aa(i,1)*aa(i,5) - 2*aa(i,2)*aa(i,5) + 2*aa(i,3)*aa(i,4) - 2*aa(i,3)*aa(i,5) - 2*aa(i,4)*aa(i,5) - 4*aa(i,5)**2)
@table(nn)
def ta(i:Nat)->Real:
    return 3*aa(i,0)*kk + 3*aa(i,0) + 3*aa(i,1)*kk + 3*aa(i,1) + 3*aa(i,2)*kk + 3*aa(i,2) + 6*aa(i,3) + 6*aa(i,4) + 6*aa(i,5)
def asn(r:Real)->Real:
    return 1 if r==0 else arcsin(r)/r
def xx(q:Real,c:Real)->Real:
    return 1/sqrt(q) if c==0 else arctan(c/sqrt(q))/c
def c1(D:Real,d0:Real,d1:Real,d2:Real,d3:Real,d4:Real,d5:Real,B0:Real,B1:Real,B2:Real,B3:Real,B4:Real,B5:Real,s:Real)->Real:
    w0=ch(0)*(cp*sqrt(D/d0))
    w1=ch(1)*(cp*sqrt(D/d1))
    w2=ch(2)*(cp*sqrt(D/d2))
    w3=ch(3)*(cp*sqrt(D/d3))
    w4=ch(4)*(cp*sqrt(D/d4))
    w5=ch(5)*(cp*sqrt(D/d5))
    u=(d0*B0+d1*B1+d2*B2+d3*B3+d4*B4+d5*B5)/D
    return s+1.5*u+(w0+w1+w2+w3+w4+w5)
def c2(D:Real,d0:Real,d1:Real,d2:Real,d3:Real,d4:Real,d5:Real,B0:Real,B1:Real,B2:Real,B3:Real,B4:Real,B5:Real,s:Real,C0:Real,C1:Real,C2:Real,C3:Real,C4:Real,C5:Real,t:Real,z:Real,h10:Real,h20:Real,h21:Real,h30:Real,h31:Real,h32:Real,h40:Real,h41:Real,h42:Real,h43:Real,h50:Real,h51:Real,h52:Real,h53:Real,h54:Real,F10:Real,F20:Real,F21:Real,F30:Real,F31:Real,F32:Real,F40:Real,F41:Real,F42:Real,F43:Real,F50:Real,F51:Real,F52:Real,F53:Real,F54:Real)->Real:
    w0=ch(0)*(cp*sqrt(D/d0))
    w1=ch(1)*(cp*sqrt(D/d1))
    w2=ch(2)*(cp*sqrt(D/d2))
    w3=ch(3)*(cp*sqrt(D/d3))
    w4=ch(4)*(cp*sqrt(D/d4))
    w5=ch(5)*(cp*sqrt(D/d5))
    u=(d0*B0+d1*B1+d2*B2+d3*B3+d4*B4+d5*B5)/D
    v=(d0*C0+d1*C1+d2*C2+d3*C3+d4*C4+d5*C5)/D
    y=s+t+u+v
    k0=h10*C1+h20*C2+h30*C3+h40*C4+h50*C5
    k1=h10*C0+h21*C2+h31*C3+h41*C4+h51*C5
    k2=h20*C0+h21*C1+h32*C3+h42*C4+h52*C5
    k3=h30*C0+h31*C1+h32*C2+h43*C4+h53*C5
    k4=h40*C0+h41*C1+h42*C2+h43*C3+h54*C5
    k5=h50*C0+h51*C1+h52*C2+h53*C3+h54*C4
    return s*t-z+1.5*(s*v+t*u)+3.75*u*v-1.5*(k0*B0+k1*B1+k2*B2+k3*B3+k4*B4+k5*B5)/D+w0*(y+(k0+h10*B1+h20*B2+h30*B3+h40*B4+h50*B5)/(2*d0)+w0*(pi*0.5))+w1*(y+(k1+h10*B0+h21*B2+h31*B3+h41*B4+h51*B5)/(2*d1)+w1*(pi*0.5)+2*(w0*F10))+w2*(y+(k2+h20*B0+h21*B1+h32*B3+h42*B4+h52*B5)/(2*d2)+w2*(pi*0.5)+2*(w0*F20+w1*F21))+w3*(y+(k3+h30*B0+h31*B1+h32*B2+h43*B4+h53*B5)/(2*d3)+w3*(pi*0.5)+2*(w0*F30+w1*F31+w2*F32))+w4*(y+(k4+h40*B0+h41*B1+h42*B2+h43*B3+h54*B5)/(2*d4)+w4*(pi*0.5)+2*(w0*F40+w1*F41+w2*F42+w3*F43))+w5*(y+(k5+h50*B0+h51*B1+h52*B2+h53*B3+h54*B4)/(2*d5)+w5*(pi*0.5)+2*(w0*F50+w1*F51+w2*F52+w3*F53+w4*F54))
def ok(i:Nat,j:Nat,p:Nat)->Nat:
    a0=aa(i,0)+aa(j,pm(p,0))
    a1=aa(i,1)+aa(j,pm(p,1))
    a2=aa(i,2)+aa(j,pm(p,2))
    a3=aa(i,3)+aa(j,pm(p,3))
    a4=aa(i,4)+aa(j,pm(p,4))
    a5=aa(i,5)+aa(j,pm(p,5))
    d0=a1*(a2 + a4 + a5) + a2*(a3 + a5) + a3*(a4 + a5) + a4*a5
    d1=a0*(a2 + a4 + a5) + a2*(a3 + a4) + a3*(a4 + a5) + a4*a5
    d2=a0*(a1 + a3 + a5) + a1*(a3 + a4) + a3*(a4 + a5) + a4*a5
    d3=a0*(a2 + a4 + a5) + a1*(a2 + a4 + a5) + a2*(a4 + a5)
    d4=a0*(a1 + a3 + a5) + a1*(a2 + a3 + a5) + a2*(a3 + a5)
    d5=a0*(a1 + a2 + a3 + a4) + a1*(a3 + a4) + a2*(a3 + a4)
    D=a0*(a1*(a2 + a4 + a5) + a2*(a3 + a5) + a3*(a4 + a5) + a4*a5) + a1*(a2*(a3 + a4) + a3*(a4 + a5) + a4*a5) + a2*(a3*(a4 + a5) + a4*a5)
    h10=a2 + a4 + a5
    h20=a1 + a3 + a5
    h21=a0 + a3 + a4
    h30=a2 + a4 + a5
    h31=a2 + a4 + a5
    h32=a0 + a1 + a4 + a5
    h40=a1 + a3 + a5
    h41=a0 + a2 + a3 + a5
    h42=a1 + a3 + a5
    h43=a0 + a1 + a2
    h50=a1 + a2 + a3 + a4
    h51=a0 + a3 + a4
    h52=a0 + a3 + a4
    h53=a0 + a1 + a2
    h54=a0 + a1 + a2
    return 0 if 0<D and 0<d0 and 0<d1 and 0<d2 and 0<d3 and 0<d4 and 0<d5 and 0<h10 and 0<h20 and 0<h21 and 0<h30 and 0<h31 and 0<h32 and 0<h40 and 0<h41 and 0<h42 and 0<h43 and 0<h50 and 0<h51 and 0<h52 and 0<h53 and 0<h54 else 1
def e1(i:Nat,j:Nat,p:Nat)->Real:
    a0=aa(i,0)+aa(j,pm(p,0))
    a1=aa(i,1)+aa(j,pm(p,1))
    a2=aa(i,2)+aa(j,pm(p,2))
    a3=aa(i,3)+aa(j,pm(p,3))
    a4=aa(i,4)+aa(j,pm(p,4))
    a5=aa(i,5)+aa(j,pm(p,5))
    d0=a1*(a2 + a4 + a5) + a2*(a3 + a5) + a3*(a4 + a5) + a4*a5
    d1=a0*(a2 + a4 + a5) + a2*(a3 + a4) + a3*(a4 + a5) + a4*a5
    d2=a0*(a1 + a3 + a5) + a1*(a3 + a4) + a3*(a4 + a5) + a4*a5
    d3=a0*(a2 + a4 + a5) + a1*(a2 + a4 + a5) + a2*(a4 + a5)
    d4=a0*(a1 + a3 + a5) + a1*(a2 + a3 + a5) + a2*(a3 + a5)
    d5=a0*(a1 + a2 + a3 + a4) + a1*(a3 + a4) + a2*(a3 + a4)
    D=a0*(a1*(a2 + a4 + a5) + a2*(a3 + a5) + a3*(a4 + a5) + a4*a5) + a1*(a2*(a3 + a4) + a3*(a4 + a5) + a4*a5) + a2*(a3*(a4 + a5) + a4*a5)
    return c1(D,d0,d1,d2,d3,d4,d5,bb(i,0),bb(i,1),bb(i,2),bb(i,3),bb(i,4),bb(i,5),ta(i)-up)/(D*sqrt(D))
zq=(mid+9/8)**2
def e2(i:Nat,j:Nat,p:Nat)->Real:
    a0=aa(i,0)+aa(j,pm(p,0))
    a1=aa(i,1)+aa(j,pm(p,1))
    a2=aa(i,2)+aa(j,pm(p,2))
    a3=aa(i,3)+aa(j,pm(p,3))
    a4=aa(i,4)+aa(j,pm(p,4))
    a5=aa(i,5)+aa(j,pm(p,5))
    d0=a1*(a2 + a4 + a5) + a2*(a3 + a5) + a3*(a4 + a5) + a4*a5
    d1=a0*(a2 + a4 + a5) + a2*(a3 + a4) + a3*(a4 + a5) + a4*a5
    d2=a0*(a1 + a3 + a5) + a1*(a3 + a4) + a3*(a4 + a5) + a4*a5
    d3=a0*(a2 + a4 + a5) + a1*(a2 + a4 + a5) + a2*(a4 + a5)
    d4=a0*(a1 + a3 + a5) + a1*(a2 + a3 + a5) + a2*(a3 + a5)
    d5=a0*(a1 + a2 + a3 + a4) + a1*(a3 + a4) + a2*(a3 + a4)
    D=a0*(a1*(a2 + a4 + a5) + a2*(a3 + a5) + a3*(a4 + a5) + a4*a5) + a1*(a2*(a3 + a4) + a3*(a4 + a5) + a4*a5) + a2*(a3*(a4 + a5) + a4*a5)
    h10=a2 + a4 + a5
    h20=a1 + a3 + a5
    h21=a0 + a3 + a4
    h30=a2 + a4 + a5
    h31=a2 + a4 + a5
    h32=a0 + a1 + a4 + a5
    h40=a1 + a3 + a5
    h41=a0 + a2 + a3 + a5
    h42=a1 + a3 + a5
    h43=a0 + a1 + a2
    h50=a1 + a2 + a3 + a4
    h51=a0 + a3 + a4
    h52=a0 + a3 + a4
    h53=a0 + a1 + a2
    h54=a0 + a1 + a2
    s0=sqrt(d0)
    s1=sqrt(d1)
    s2=sqrt(d2)
    s3=sqrt(d3)
    s4=sqrt(d4)
    s5=sqrt(d5)
    return c2(D,d0,d1,d2,d3,d4,d5,bb(i,0),bb(i,1),bb(i,2),bb(i,3),bb(i,4),bb(i,5),ta(i)-mid,bb(j,pm(p,0)),bb(j,pm(p,1)),bb(j,pm(p,2)),bb(j,pm(p,3)),bb(j,pm(p,4)),bb(j,pm(p,5)),ta(j)-mid,zq,h10,h20,h21,h30,h31,h32,h40,h41,h42,h43,h50,h51,h52,h53,h54,s1*s0*xx(D*h10,0 if (i==j and 1+0==5 and 0<p and pm(p,0)==0) else a2*a3 + a3*(a4 + a5) + a4*a5),s2*s0*xx(D*h20,0 if (i==j and 2+0==5 and 0<p and pm(p,0)==0) else a1*a4 + a3*(a4 + a5) + a4*a5),s2*s1*xx(D*h21,0 if (i==j and 2+1==5 and 0<p and pm(p,1)==1) else a0*a5 + a3*(a4 + a5) + a4*a5),s3*s0*xx(D*h30,0 if (i==j and 3+0==5 and 0<p and pm(p,0)==0) else a1*(a2 + a4 + a5) + a2*a5),s3*s1*xx(D*h31,0 if (i==j and 3+1==5 and 0<p and pm(p,1)==1) else a0*(a2 + a4 + a5) + a2*a4),s3*s2*xx(D*h32,0 if (i==j and 3+2==5 and 0<p and pm(p,2)==2) else a0*a5 - a1*a4),s4*s0*xx(D*h40,0 if (i==j and 4+0==5 and 0<p and pm(p,0)==0) else a1*(a2 + a5) + a2*(a3 + a5)),s4*s1*xx(D*h41,0 if (i==j and 4+1==5 and 0<p and pm(p,1)==1) else a0*a5 - a2*a3),s4*s2*xx(D*h42,0 if (i==j and 4+2==5 and 0<p and pm(p,2)==2) else a0*(a1 + a3 + a5) + a1*a3),s4*s3*xx(D*h43,0 if (i==j and 4+3==5 and 0<p and pm(p,3)==3) else a0*a5 + a1*(a2 + a5) + a2*a5),s5*s0*xx(D*h50,0 if (i==j and 5+0==5 and 0<p and pm(p,0)==0) else a1*a4 - a2*a3),s5*s1*xx(D*h51,0 if (i==j and 5+1==5 and 0<p and pm(p,1)==1) else a0*(a2 + a4) + a2*(a3 + a4)),s5*s2*xx(D*h52,0 if (i==j and 5+2==5 and 0<p and pm(p,2)==2) else a0*(a1 + a3) + a1*(a3 + a4)),s5*s3*xx(D*h53,0 if (i==j and 5+3==5 and 0<p and pm(p,3)==3) else a0*(a2 + a4) + a1*a4 + a2*a4),s5*s4*xx(D*h54,0 if (i==j and 5+4==5 and 0<p and pm(p,4)==4) else a0*(a1 + a3) + a1*a3 + a2*a3))/(D*sqrt(D))
assert all(ok(i,j,p)==0 for i in range(nn) for j in range(i+1) for p in range(6))
assert show(sum(cc(i)*sum((1 if j==i else 2)*cc(j)*sum(e1(i,j,p) for p in range(6)) for j in range(i+1)) for i in range(nn)))<0
assert show(sum(cc(i)*sum((1 if j==i else 2)*cc(j)*sum(e2(i,j,p) for p in range(6)) for j in range(i+1)) for i in range(nn)))<0
```

The certificate's arrays, by value or by size: size = 3000; aa: 3000 × 6; cc: 3000.

The calls to `show` printed:

```text
[-2.978777768224632713120166e-11 +/- 8.40e-17]
[-4.427879381488316240566075e-10 +/- 1.67e-15]
```

## Proof

Comments that start with `-->` or `/->` are Lean's own output: what is new in the first goal and its hypotheses before the next tactic, apart from very long entries. In them, … is a subterm that hasn't changed since that goal or hypothesis was last shown.

```lean
open MeasureTheory Real Set Filter Topology
noncomputable section
set_option maxHeartbeats 1000000
open Numerics (kk)
lemma HasDerivAt.to {f:ℝ→ℝ} {a b t:ℝ} (h:HasDerivAt f a t) (e:a=b):HasDerivAt f b t := e ▸ h
lemma HasDerivAt.sq2 {f:ℝ→ℝ} {a t:ℝ} (h:HasDerivAt f a t):HasDerivAt (fun t=>f t^2) (2*f t*a) t := (h.fun_pow 2).to (by simp)
section
variable {Y:Type} [MeasurableSpace Y] {μ:Measure Y} {f g:Y→ℝ} {a b:ℝ}
def HI (μ:Measure Y) (f:Y→ℝ) (a:ℝ) := Integrable f μ ∧ ∫ x,f x ∂μ=a
lemma hi (h:Integrable f μ):HI μ f (∫ x,f x ∂μ) := ⟨h,rfl⟩
lemma HI.add (h:HI μ f a) (k:HI μ g b):HI μ (fun x=>f x+g x) (a+b) := ⟨h.1.add k.1,by rw [integral_add h.1 k.1,h.2,k.2]⟩
lemma HI.mul (h:HI μ f a) (c:ℝ):HI μ (fun x=>c*f x) (c*a) := ⟨h.1.const_mul c,by rw [integral_const_mul,h.2]⟩
lemma HI.to (h:HI μ f a) (e:∀x,f x=g x) (k:a=b):HI μ g b := by rwa [←k,←funext e]
lemma HI.sum {ι:Type} (s:Finset ι) {f:ι→Y→ℝ} {a:ι→ℝ} (h:∀i∈s,HI μ (f i) (a i)):HI μ (fun x=>∑i∈s,f i x) (∑i∈s,a i) := …  -- left out, as it's much like another proof
lemma HI.su {ι:Type} [Fintype ι] {f:ι→Y→ℝ} {a:ι→ℝ} (h:∀i,HI μ (f i) (a i)):HI μ (fun x=>∑i,f i x) (∑i,a i) := HI.sum _ fun i _=>h i
lemma HI.le (h:HI μ f a) (k:HI μ g b) (e:∀x,f x ≤ g x):a ≤ b := h.2 ▸ k.2 ▸ integral_mono h.1 k.1 e
lemma HI.pos (h:HI μ f a) (e:∀x,0 ≤ f x):0 ≤ a := h.2 ▸ integral_nonneg e
variable [NormedAddCommGroup Y] [BorelSpace Y] [ProperSpace Y]
def Pm (μ:Measure Y) := IsProbabilityMeasure μ ∧ ∃K,IsCompact K ∧ μ.restrict K=μ
lemma Pm.i (h:Pm μ) (f:Y→ℝ) (c:Continuous f:=by fun_prop):HI μ f (∫ x,f x ∂μ) := by
 obtain ⟨_,K,k,e⟩:=h
 --> left✝ : IsProbabilityMeasure μ;  K : Set Y;  k : IsCompact K;  e : μ.restrict K = μ
 apply hi;rw [←e];/-> ⊢ Integrable f (μ.restrict K) -/ exact c.continuousOn.integrableOn_compact k
lemma Pm.one (h:Pm μ):HI μ (fun _=>1) 1 := by have:=h.1;/-> this : IsProbabilityMeasure μ -/ simp [HI]
lemma Pm.c (h:Pm μ) (f:ℝ→Y→ℝ) (c:Continuous fun p:ℝ×Y=>f p.1 p.2:=by fun_prop):Continuous fun t=>∫ x,f t x ∂μ := by
 obtain ⟨_,K,k,e⟩:=h
 rw [←e];exact continuous_parametric_integral_of_continuous c k
lemma Pm.d (h:Pm μ) (f g:ℝ→Y→ℝ) (c:Continuous ↿f) (k:Continuous ↿g) (d:∀t x,HasDerivAt (f · x) (g t x) t) (t:ℝ):HasDerivAt (fun t=>∫ x,f t x ∂μ) (∫ x,g t x ∂μ) t := by
 obtain ⟨_,K,l,e⟩:=id h
 --> left✝ : IsProbabilityMeasure μ;  K : Set Y;  l : IsCompact K;  e : μ.restrict K = μ
 obtain ⟨C,b⟩:=((isCompact_closedBall t 1).prod l).exists_bound_of_continuousOn k.continuousOn
 --> C : ℝ;  b : ∀ x ∈ Metric.closedBall t 1 ×ˢ K, ‖↿g x‖ ≤ C
 refine (hasDerivAt_integral_of_dominated_loc_of_deriv_le (bound:=fun _=>C) (F':=g) (Metric.closedBall_mem_nhds t one_pos) (.of_forall fun t=>(h.i (f t)).1.1) (h.i (f t)).1 (h.i (g t)).1.1 ?_ (integrable_const _) (.of_forall fun x t _=>d t x)).2
 --> ⊢ ∀ᵐ (a : Y) ∂μ, ∀ x ∈ Metric.closedBall t 1, ‖g x a‖ ≤ C
 rw [←e];/-> ⊢ ∀ᵐ (a : Y) ∂μ.restrict K, ∀ x ∈ Metric.closedBall t 1, ‖g x a‖ ≤ C -/ filter_upwards [ae_restrict_mem l.measurableSet] with x a s z using b (s,x) ⟨z,a⟩
lemma Pm.mom (h:Pm μ) (f g:ℝ→Y→ℝ) (c:Continuous ↿f) (k:Continuous ↿g) (d:∀t x,HasDerivAt (f · x) (g t x) t) (t:ℝ):∃a b,HasDerivAt (fun t=>∫ x,f t x ∂μ) a t ∧ HasDerivAt (fun t=>∫ x,f t x^2 ∂μ) b t ∧ ∀s,0 ≤ (∫ x,g t x^2 ∂μ)-a^2-s*(b-2*(∫ x,f t x ∂μ)*a)+s^2*((∫ x,f t x^2 ∂μ)-(∫ x,f t x ∂μ)^2) := by
 refine ⟨_,_,h.d f g c k d t,h.d (fun t x=>f t x^2) (fun t x=>2*f t x*g t x) (c.pow 2) ((c.const_mul 2).mul k) (fun t x=>(d t x).sq2) t,fun s=>?_⟩
 --> s : ℝ
 --> ⊢ 0 ≤ ∫ (x : Y), g t x ^ 2 ∂μ - (∫ (x : Y), g t x ∂μ) ^ 2 - s * (∫ (x : Y), 2 * f t x * g t x ∂μ - (2 * ∫ (x : Y), f t x ∂μ) * ∫ (x : Y), g t x ∂μ) + …
 let m:=(∫ x,g t x ∂μ)-s*∫ x,f t x ∂μ
 have:=((((((h.i (g t ·^2)).add ((h.i fun x=>2*f t x*g t x).mul (-s))).add ((h.i (f t ·^2)).mul (s^2))).add ((h.i (g t)).mul (-2*m))).add ((h.i (f t)).mul (2*m*s))).add (h.one.mul (m^2))).pos fun x=>by linarith [sq_nonneg (g t x-s*f t x-m)]
 --> this : 0 ≤ ∫ (x : Y), g t x ^ 2 ∂μ + -s * ∫ (x : Y), 2 * f t x * g t x ∂μ + s ^ 2 * ∫ (x : Y), f t x ^ 2 ∂μ + -2 * m * ∫ (x : Y), g t x ∂μ + 2 * m * s * ∫ (x : Y), f t x ∂μ + m ^ 2 * 1
 dsimp only [m] at this;/-> this : 0 ≤ … + -2 * (∫ (x : Y), g t x ∂μ - s * ∫ (x : Y), f t x ∂μ) * ∫ (x : Y), g t x ∂μ + 2 * (∫ (x : Y), g t x ∂μ - s * ∫ (x : Y), f t x ∂μ) * s * ∫ (x : Y), f t x ∂μ + (∫ (x : Y), g t x ∂μ - s * ∫ (x : Y), f t x ∂μ) ^ 2 * 1 -/ linarith
end
def m1:Measure ℝ := (volume.restrict (Icc (-π) π)).withDensity fun _=>.ofReal (1/(2*π))
def m2:Measure ℝ := (volume.restrict (Icc 0 π)).withDensity fun t=>.ofReal (sin t/2)
lemma wd {a b:ℝ} (l:a ≤ b) (w f:ℝ→ℝ) (c:Continuous w) (p:∀t∈Icc a b,0 ≤ w t):∫ t,f t ∂(volume.restrict (Icc a b)).withDensity (fun t=>.ofReal (w t))=∫ t in a..b,w t*f t := by
 rw [integral_withDensity_eq_integral_toReal_smul (by fun_prop) (by simp),intervalIntegral.integral_of_le l,←integral_Icc_eq_integral_Ioc]
 --> ⊢ ∫ (x : ℝ) in Icc a b, (ENNReal.ofReal (w x)).toReal • f x = ∫ (t : ℝ) in Icc a b, w t * f t ∂volume
 exact setIntegral_congr_fun measurableSet_Icc fun t h=>by simp [p t h]
lemma pp:-π<π := by linarith [pi_pos]
lemma i1 (f:ℝ→ℝ):∫ t,f t ∂m1=1/(2*π)*∫ t in -π..π,f t := by
 rw [m1,wd pp.le _ _ continuous_const (by intros;positivity),intervalIntegral.integral_const_mul]
lemma i2 (f:ℝ→ℝ):∫ t,f t ∂m2=∫ t in 0..π,sin t/2*f t := wd pi_pos.le _ _ (by fun_prop) fun t h=>by linarith [sin_nonneg_of_mem_Icc h]
lemma p1:Pm m1 := by
 refine ⟨isProbabilityMeasure_iff_real.2 ?_,Icc (-π) π,isCompact_Icc,by simp [m1]⟩
 --> ⊢ m1.real univ = 1
 have:=i1 fun _=>1
 --> this : ∫ (t : ℝ), 1 ∂m1 = 1 / (2 * π) * ∫ (t : ℝ) in -π..π, 1
 simp at this;rw [this];field_simp;/-> this : m1.real univ = π⁻¹ * 2⁻¹ * (π + π)  ⊢ 1 + 1 = 2 -/ ring
lemma p2:Pm m2 := by
 refine ⟨isProbabilityMeasure_iff_real.2 ?_,Icc 0 π,isCompact_Icc,by simp [m2,restrict_withDensity]⟩
 --> ⊢ m2.real univ = 1
 simpa using i2 fun _=>1
instance:IsProbabilityMeasure m1:=p1.1
instance:IsProbabilityMeasure m2:=p2.1
abbrev m3:=m2.prod m1
lemma p3:Pm m3 := by
 obtain ⟨K,k,e⟩:=p1.2;obtain ⟨L,l,f⟩:=p2.2
 --> K : Set ℝ;  k : IsCompact K;  e : m1.restrict K = m1;  L : Set ℝ;  l : IsCompact L
 --> f : m2.restrict L = m2
 exact ⟨inferInstance,_,l.prod k,by rw [m3,←Measure.prod_restrict,e,f]⟩
lemma wirt (f g:ℝ→ℝ) (c:Continuous g) (d:∀t,HasDerivAt f (g t) t) (e:f π=f (-π)):(∫ t,f t^2 ∂m1) ≤ (∫ t,g t^2 ∂m1)+(∫ t,f t ∂m1)^2 := by
 have P (f:ℝ→ℝ) (c:Continuous f):HasSum (fun n=>‖fourierCoeffOn pp (fun t=>(f t:ℂ)) n‖^2) (∫ t,f t^2 ∂m1) := by
  have k:Continuous fun t=>(f t:ℂ):=by fun_prop
  have:=hasSum_sq_fourierCoeffOn pp ((memLp_two_iff_integrable_sq_norm k.aestronglyMeasurable).2 (k.norm.pow 2).integrableOn_Ioc)
  --> this : HasSum (fun i => ‖fourierCoeffOn pp (fun t => ↑(f t)) i‖ ^ 2) ((π - -π)⁻¹ • ∫ (x : ℝ) in -π..π, ‖↑(f x)‖ ^ 2)
  simpa [i1,two_mul] using this
 refine hasSum_le (fun n=>?_) (P f (continuous_iff_continuousAt.2 fun t=>(d t).continuousAt)) ((P g c).add (hasSum_ite_eq 0 _))
 --> n : ℤ
 --> ⊢ ‖fourierCoeffOn pp (fun t => ↑(f t)) n‖ ^ 2 ≤ ‖fourierCoeffOn pp (fun t => ↑(g t)) n‖ ^ 2 + if n = 0 then (∫ (t : ℝ), f t ∂m1) ^ 2 else 0
 split_ifs with h
 --> h : n = 0  ⊢ … ≤ … + (∫ (t : ℝ), f t ∂m1) ^ 2
 · have:fourierCoeffOn pp (fun t=>(f t:ℂ)) n=((∫ t,f t ∂m1:ℝ):ℂ):=by
    simp [h,fourierCoeffOn_eq_integral,i1,two_mul,intervalIntegral.integral_ofReal]
   rw [this];/-> ⊢ ‖↑(∫ (t : ℝ), f t ∂m1)‖ ^ 2 ≤ ‖fourierCoeffOn pp (fun t => ↑(g t)) n‖ ^ 2 + (∫ (t : ℝ), f t ∂m1) ^ 2 -/ simp
 --> h : ¬n = 0
 --> ⊢ ‖fourierCoeffOn pp (fun t => ↑(f t)) n‖ ^ 2 ≤ ‖fourierCoeffOn pp (fun t => ↑(g t)) n‖ ^ 2 + 0
 · rw [fourierCoeffOn_of_hasDerivAt pp h (fun t _=>(d t).ofReal_comp) (Continuous.intervalIntegrable (by fun_prop) _ _),add_zero]
   --> ⊢ ‖1 / (-2 * ↑π * Complex.I * ↑n) * ((fourier (-n)) ↑(-π) * (↑(f π) - ↑(f (-π))) - (↑π - ↑(-π)) * …)‖ ^ 2 ≤ ‖fourierCoeffOn pp (fun t => ↑(g t)) n‖ ^ 2
   gcongr 1
   --> ⊢ ‖1 / (-2 * ↑π * Complex.I * ↑n) * ((fourier (-n)) ↑(-π) * (↑(f π) - ↑(f (-π))) - (↑π - ↑(-π)) * fourierCoeffOn pp (fun t => ↑(g t)) n)‖ ≤ ‖fourierCoeffOn pp (fun t => ↑(g t)) n‖
   have:(1:ℝ) ≤ |(n:ℝ)|:=by exact_mod_cast Int.one_le_abs h
   simp [e,←two_mul,abs_of_pos pi_pos]
   --> ⊢ |↑n|⁻¹ * (π⁻¹ * 2⁻¹) * (2 * π * …) ≤ ‖fourierCoeffOn pp (fun t => ↑(g t)) n‖
   field_simp
   --> ⊢ ‖fourierCoeffOn pp (fun t => ↑(g t)) n‖ ≤ |↑n| * ‖fourierCoeffOn pp (fun t => ↑(g t)) n‖
   nlinarith [norm_nonneg (fourierCoeffOn pp (fun t=>(g t:ℂ)) n)]
lemma node {u y:ℝ→ℝ} {a b t:ℝ} (h:HasDerivAt u a t) (k:HasDerivAt y b t) (z:y t=0→u t=0∧b≠0):ContinuousAt (fun t=>u t^2/y t) t := by
 by_cases e:y t=0
 · have:=h.continuousAt.mul (h.continuousAt_div.div k.continuousAt_div (by simpa using (z e).2))
   refine this.congr (.of_forall fun x=>?_)
   by_cases q:x=t
   · simp [q,(z e).1]
   · have:=sub_ne_zero.2 q
     simp [q,e,(z e).1];field_simp
 · exact h.sq2.continuousAt.div k.continuousAt e
lemma ftc {B F:ℝ→ℝ} {a b:ℝ} (m:ℝ) (l:a ≤ m) (r:m ≤ b) (c:Continuous F) (k:∀t∈Icc a b,ContinuousAt B t) (d:∀t∈Ioo a b,t≠m→deriv B t ≤ F t ∧ DifferentiableAt ℝ B t):B b-B a ≤ ∫ t in a..b,F t := by
 have H (x y) (h:a ≤ x) (i:x ≤ y) (j:y ≤ b) (z:x=m∨y=m):B y-B x ≤ ∫ t in x..y,F t:=
  intervalIntegral.sub_le_integral_of_hasDeriv_right_of_le i (fun t q=>(k t (by grind)).continuousWithinAt) (fun t q=>(d t (by grind) (by grind)).2.hasDerivAt.hasDerivWithinAt) c.integrableOn_Icc fun t q=>(d t (by grind) (by grind)).1
 rw [←intervalIntegral.integral_add_adjacent_intervals (c.intervalIntegrable a m) (c.intervalIntegrable m b)]
 --> ⊢ B b - B a ≤ (∫ (x : ℝ) in a..m, F x) + ∫ (x : ℝ) in m..b, F x
 linarith [H a m le_rfl l r (by simp),H m b l r le_rfl (by simp)]
def Mom (u P R:ℝ→ℝ):=∀t,∃a b,HasDerivAt u a t∧HasDerivAt P b t∧∀s,0 ≤ R t-a^2-s*(b-2*u t*a)+s^2*(P t-u t^2)
lemma cd {f g:ℝ→ℝ} (d:∀t,HasDerivAt f (g t) t):Continuous f:=continuous_iff_continuousAt.2 fun t=>(d t).continuousAt
lemma ang {u P R G:ℝ→ℝ} (h:Mom u P R) (cR:Continuous R) (cG:Continuous G) (w:∀t,P t ≤ sin t^2*G t+u t^2):2*((∫ t,P t ∂m2)-(∫ t,u t ∂m2)^2) ≤ (∫ t,R t ∂m2)+∫ t,G t ∂m2 := by
 choose a b du dP q using h
 --> a b : ℝ → ℝ;  du : ∀ (t : ℝ), HasDerivAt u (a t) t;  dP : ∀ (t : ℝ), HasDerivAt P (b t) t
 --> q : ∀ (t s : ℝ), 0 ≤ R t - a t ^ 2 - s * (b t - 2 * u t * a t) + s ^ 2 * (P t - u t ^ 2)
 have cu:=cd du;have cP:=cd dP
 --> cu : Continuous u;  cP : Continuous P
 let c:=u (π/2)
 have z (t) (h:t∈Icc 0 π) (e:cos t=0):t=π/2:=by rw [←arccos_cos h.1 h.2,e,arccos_zero]
 have H:=ftc (B:=fun t=>(cos t*(P t-u t^2)-sin t^2*((u t-c)^2/cos t))/2) (F:=fun t=>sin t/2*(R t+G t+ -2*P t+4*c*u t+ -2*c^2*1)) (a:=0) (b:=π) (π/2) (by positivity) (by linarith [pi_pos]) (by fun_prop) (fun t h=>by
  --> t : ℝ;  h : t ∈ Icc 0 π
  --> ⊢ ContinuousAt (fun t => (cos t * (P t - u t ^ 2) - sin t ^ 2 * ((u t - c) ^ 2 / cos t)) / 2) t
  have:=node ((du t).sub_const c) (hasDerivAt_cos t) fun e=>by simp [z t h e,c]
  --> this : ContinuousAt (fun t => (u t - c) ^ 2 / cos t) t
  exact (ContinuousAt.sub (by fun_prop) (ContinuousAt.mul (by fun_prop) this)).div_const 2) (fun t h n=>by
  --> t : ℝ;  h : t ∈ Ioo 0 π;  n : t ≠ π / 2
  --> ⊢ deriv (fun t => (cos t * (P t - u t ^ 2) - sin t ^ 2 * ((u t - c) ^ 2 / cos t)) / 2) t ≤ sin t / 2 * (R t + G t + -2 * P t + 4 * c * u t + -2 * c ^ 2 * 1) ∧ DifferentiableAt ℝ (fun t => (cos t * (P t - u t ^ 2) - sin t ^ 2 * ((u t - c) ^ 2 / cos t)) / 2) t
  have k:cos t≠0:=fun e=>n (z t ⟨h.1.le,h.2.le⟩ e)
  have s:=sin_pos_of_mem_Ioo h
  --> s : 0 < sin t
  have D:=(((hasDerivAt_cos t).fun_mul ((dP t).fun_sub (du t).sq2)).fun_sub ((hasDerivAt_sin t).sq2.fun_mul (((du t).sub_const c).sq2.fun_div (hasDerivAt_cos t) k))).div_const 2
  --> D : HasDerivAt (fun x => (cos x * (P x - u x ^ 2) - sin x ^ 2 * ((u x - c) ^ 2 / cos x)) / 2) ((-sin t * (P t - u t ^ 2) + cos t * (b t - 2 * u t * a t) - (2 * sin t * cos t * ((u t - c) ^ 2 / cos t) + sin t ^ 2 * ((2 * (u t - c) * a t * cos t - (u t - c) ^ 2 * -sin t) / cos t ^ 2))) / 2) t
  refine ⟨?_,D.differentiableAt⟩
  --> ⊢ deriv (fun t => (cos t * (P t - u t ^ 2) - sin t ^ 2 * ((u t - c) ^ 2 / cos t)) / 2) t ≤ sin t / 2 * (R t + G t + -2 * P t + 4 * c * u t + -2 * c ^ 2 * 1)
  rw [D.deriv,←sub_nonneg]
  --> ⊢ 0 ≤ … - (-sin t * (P t - u t ^ 2) + cos t * (b t - 2 * u t * a t) - (2 * sin t * cos t * ((u t - c) ^ 2 / cos t) + sin t ^ 2 * ((2 * (u t - c) * a t * cos t - (u t - c) ^ 2 * -sin t) / cos t ^ 2))) / 2
  have W:0 ≤ sin t^2*G t-(sin t^2+cos t^2)*(P t-u t^2):=by rw [sin_sq_add_cos_sq];/-> ⊢ 0 ≤ sin t ^ 2 * G t - 1 * (P t - u t ^ 2) -/ linarith [w t]
  refine (mul_nonneg (half_pos s).le (add_nonneg (add_nonneg (q t (cos t/sin t)) (div_nonneg W (sq_nonneg (sin t)))) (sq_nonneg (a t+sin t/cos t*(u t-c))))).trans_eq ?_
  --> ⊢ sin t / 2 * (R t - a t ^ 2 - cos t / sin t * (b t - 2 * u t * a t) + (cos t / sin t) ^ 2 * (P t - u t ^ 2) + (sin t ^ 2 * G t - (sin t ^ 2 + cos t ^ 2) * (P t - u t ^ 2)) / sin t ^ 2 + (a t + sin t / cos t * (u t - c)) ^ 2) = …
  field_simp;ring)
 --> H : (cos π * (P π - u π ^ 2) - sin π ^ 2 * ((u π - c) ^ 2 / cos π)) / 2 - (cos 0 * (P 0 - u 0 ^ 2) - sin 0 ^ 2 * ((u 0 - c) ^ 2 / cos 0)) / 2 ≤ ∫ (t : ℝ) in 0..π, sin t / 2 * (R t + G t + -2 * P t + 4 * c * u t + -2 * c ^ 2 * 1)
 rw [←i2,(((((p2.i R).add (p2.i G)).add ((p2.i P).mul _)).add ((p2.i u).mul _)).add (p2.one.mul _)).2] at H
 --> H : … ≤ ∫ (x : ℝ), R x ∂m2 + ∫ (x : ℝ), G x ∂m2 + -2 * ∫ (x : ℝ), P x ∂m2 + 4 * c * ∫ (x : ℝ), u x ∂m2 + -2 * c ^ 2 * 1
 have a:=w 0;have b:=w π
 --> du : ∀ (t : ℝ), HasDerivAt u (a✝ t) t;  dP : ∀ (t : ℝ), HasDerivAt P (b✝ t) t
 --> q : ∀ (t s : ℝ), 0 ≤ R t - a✝ t ^ 2 - s * (b✝ t - 2 * u t * a✝ t) + s ^ 2 * (P t - u t ^ 2)
 --> a : P 0 ≤ sin 0 ^ 2 * G 0 + u 0 ^ 2;  b : P π ≤ sin π ^ 2 * G π + u π ^ 2
 simp at H a b
 --> H : (u π ^ 2 - P π) / 2 - (P 0 - u 0 ^ 2) / 2 + 2 * c ^ 2 ≤ … + -(2 * ∫ (x : ℝ), P x ∂m2) + 4 * c * ∫ (x : ℝ), u x ∂m2
 --> a : P 0 ≤ u 0 ^ 2;  b : P π ≤ u π ^ 2
 linarith [sq_nonneg (c-∫ t,u t ∂m2)]
lemma rad {u P R G:ℝ→ℝ} (h:Mom u P R) (cG:Continuous G) (w:∀t,2*(P t-u t^2) ≤ t^2*(G t-R t)):∃c,∀T>2,u T=0→P T=0→0 ≤ ∫ t in 0..T,t^2*(G t+P t/4+3/2*(c*exp (-t))*u t-3/4*(c*exp (-t))^2)-2*t*P t := by
 choose a b du dP q using h
 --> a b : ℝ → ℝ;  du : ∀ (t : ℝ), HasDerivAt u (a t) t;  dP : ∀ (t : ℝ), HasDerivAt P (b t) t
 --> q : ∀ (t s : ℝ), 0 ≤ R t - a t ^ 2 - s * (b t - 2 * u t * a t) + s ^ 2 * (P t - u t ^ 2)
 have cu:=cd du;have cP:=cd dP
 --> cu : Continuous u;  cP : Continuous P
 obtain ⟨c,hc⟩:∃c,u 2-c*exp (-2)=0:=⟨u 2/exp (-2),by simp⟩
 refine ⟨c,fun T l e f=>?_⟩
 --> T : ℝ;  l : T > 2;  e : u T = 0;  f : P T = 0
 have I:=fun t:ℝ=>hasDerivAt_id' t
 --> I : ∀ (t : ℝ), HasDerivAt (fun x => x) 1 t
 have W:=fun t=>(du t).fun_sub ((I t).fun_neg.exp.const_mul c)
 --> W : ∀ (t : ℝ), HasDerivAt (fun i => u i - c * rexp (-i)) (a t - c * (rexp (-t) * -1)) t
 refine le_trans ?_ (ftc (B:=fun t=>(t-t^2/2)*(P t-u t^2)+t^2*((u t-c*exp (-t))^2/2-u t^2)+t^2*((u t-c*exp (-t))^2/(t-2))) 2 (by norm_num) l.le (by fun_prop) (fun t _=>?_) fun t h n=>?_)
 --> ⊢ 0 ≤ (T - T ^ 2 / 2) * (P T - u T ^ 2) + T ^ 2 * ((u T - c * rexp (-T)) ^ 2 / 2 - u T ^ 2) + T ^ 2 * ((u T - c * rexp (-T)) ^ 2 / (T - 2)) - ((0 - 0 ^ 2 / 2) * (P 0 - u 0 ^ 2) + 0 ^ 2 * ((u 0 - c * rexp (-0)) ^ 2 / 2 - u 0 ^ 2) + 0 ^ 2 * ((u 0 - c * rexp (-0)) ^ 2 / (0 - 2)))
 · have:=sub_pos.2 l
   --> this : 0 < T - 2
   simp [e,f];/-> ⊢ 0 ≤ T ^ 2 * ((c * rexp (-T)) ^ 2 / 2) + T ^ 2 * ((c * rexp (-T)) ^ 2 / (T - 2)) -/ positivity
 --> t : ℝ;  x✝ : t ∈ Icc 0 T
 --> ⊢ ContinuousAt (fun t => (t - t ^ 2 / 2) * (P t - u t ^ 2) + t ^ 2 * ((u t - c * rexp (-t)) ^ 2 / 2 - u t ^ 2) + t ^ 2 * ((u t - c * rexp (-t)) ^ 2 / (t - 2))) t
 · have:=node (W t) ((I t).sub_const 2) fun e=>by simp [sub_eq_zero.1 e,hc]
   --> this : ContinuousAt (fun t => (u t - c * rexp (-t)) ^ 2 / (t - 2)) t
   exact ContinuousAt.add (by fun_prop) (ContinuousAt.mul (by fun_prop) this)
 --> t : ℝ;  h : t ∈ Ioo 0 T;  n : t ≠ 2
 --> ⊢ deriv (fun t => (t - t ^ 2 / 2) * (P t - u t ^ 2) + t ^ 2 * ((u t - c * rexp (-t)) ^ 2 / 2 - u t ^ 2) + t ^ 2 * ((u t - c * rexp (-t)) ^ 2 / (t - 2))) t ≤ … ∧ DifferentiableAt ℝ (fun t => (t - t ^ 2 / 2) * (P t - u t ^ 2) + t ^ 2 * ((u t - c * rexp (-t)) ^ 2 / 2 - u t ^ 2) + t ^ 2 * ((u t - c * rexp (-t)) ^ 2 / (t - 2))) t
 have k:=sub_ne_zero.2 n;have s:=h.1
 --> k : t - 2 ≠ 0;  s : 0 < t
 have D:=((((I t).fun_sub ((I t).sq2.div_const 2)).fun_mul ((dP t).fun_sub (du t).sq2)).fun_add ((I t).sq2.fun_mul (((W t).sq2.div_const 2).fun_sub (du t).sq2))).fun_add ((I t).sq2.fun_mul ((W t).sq2.fun_div ((I t).sub_const 2) k))
 refine ⟨?_,D.differentiableAt⟩
 --> ⊢ deriv (fun t => (t - t ^ 2 / 2) * (P t - u t ^ 2) + t ^ 2 * ((u t - c * rexp (-t)) ^ 2 / 2 - u t ^ 2) + t ^ 2 * ((u t - c * rexp (-t)) ^ 2 / (t - 2))) t ≤ t ^ 2 * (G t + P t / 4 + 3 / 2 * (c * rexp (-t)) * u t - 3 / 4 * (c * rexp (-t)) ^ 2) - 2 * t * P t
 rw [D.deriv,←sub_nonneg]
 --> ⊢ 0 ≤ … - ((1 - 2 * t * 1 / 2) * (P t - u t ^ 2) + (t - t ^ 2 / 2) * (b t - 2 * u t * a t) + (2 * t * 1 * ((u t - c * rexp (-t)) ^ 2 / 2 - u t ^ 2) + t ^ 2 * (2 * (u t - c * rexp (-t)) * (a t - c * (rexp (-t) * -1)) / 2 - 2 * u t * a t)) + (2 * t * 1 * ((u t - c * rexp (-t)) ^ 2 / (t - 2)) + t ^ 2 * ((2 * (u t - c * rexp (-t)) * (a t - c * (rexp (-t) * -1)) * (t - 2) - (u t - c * rexp (-t)) ^ 2 * 1) / (t - 2) ^ 2)))
 refine (add_nonneg (sub_nonneg.2 (w t)) (mul_nonneg (sq_nonneg t) (add_nonneg (q t (1/t-1/2)) (sq_nonneg (a t+c*exp (-t)-(1/(t-2)-1/2)*(u t-c*exp (-t))))))).trans_eq ?_
 --> ⊢ t ^ 2 * (G t - R t) - 2 * (P t - u t ^ 2) + t ^ 2 * (R t - a t ^ 2 - (1 / t - 1 / 2) * (b t - 2 * u t * a t) + (1 / t - 1 / 2) ^ 2 * (P t - u t ^ 2) + (a t + c * rexp (-t) - (1 / (t - 2) - 1 / 2) * (u t - c * rexp (-t))) ^ 2) = …
 field_simp;ring
def ee (k:Fin 3):Space:=EuclideanSpace.single k 1
def v3 (a b c:ℝ):Space:=a•ee 0+b•ee 1+c•ee 2
def nv (p:ℝ×ℝ):=v3 (cos p.1) (sin p.1*cos p.2) (sin p.1*sin p.2)
def nt (p:ℝ×ℝ):=v3 (-sin p.1) (cos p.1*cos p.2) (cos p.1*sin p.2)
def np (p:ℝ×ℝ):=v3 0 (-sin p.2) (cos p.2)
@[fun_prop] lemma cnv:Continuous nv:=by unfold nv v3;fun_prop
@[fun_prop] lemma cnt:Continuous nt:=by unfold nt v3;/-> ⊢ Continuous fun p => -sin p.1 • ee 0 + (cos p.1 * cos p.2) • ee 1 + (cos p.1 * sin p.2) • ee 2 -/ fun_prop
@[fun_prop] lemma cnp:Continuous np:=by unfold np v3;/-> ⊢ Continuous fun p => 0 • ee 0 + -sin p.2 • ee 1 + cos p.2 • ee 2 -/ fun_prop
lemma nnv (p):‖nv p‖=1:=by
 simp [EuclideanSpace.norm_eq,Fin.sum_univ_three,nv,v3,ee,mul_pow,sin_sq];ring
lemma dv3 {f g h:ℝ→ℝ} {a b c t:ℝ} (i:HasDerivAt f a t) (j:HasDerivAt g b t) (k:HasDerivAt h c t):HasDerivAt (fun t=>v3 (f t) (g t) (h t)) (v3 a b c) t:=((i.smul_const _).add (j.smul_const _)).add (k.smul_const _)
lemma pol (f:ℝ→ℝ→ENNReal) (m:Measurable ↿f):∫⁻ x,∫⁻ y,f x y=∫⁻ r in Ioi 0,∫⁻ t in Ioo (-π) π,.ofReal r*f (r*cos t) (r*sin t):=by
 rw [lintegral_lintegral m.aemeasurable,←Measure.volume_eq_prod,←lintegral_comp_polarCoord_symm]
 exact setLIntegral_prod (μ:=volume) (ν:=volume) (s:=Ioi 0) (t:=Ioo (-π) π) (fun p:ℝ×ℝ=>.ofReal p.1*f (p.1*cos p.2) (p.1*sin p.2)) (Measurable.aemeasurable (by fun_prop))
lemma sph (f:Space→ENNReal) (m:Measurable f):∫⁻ x,f x=∫⁻ r in Ioi (0:ℝ),.ofReal (4*π*r^2)*∫⁻ p,f (r•nv p) ∂m3:=by
 have a:∫⁻ x,f x=∫⁻ x,∫⁻ y,∫⁻ z,f (v3 x y z):=by
  have M:=((PiLp.volume_preserving_toLp (Fin 3)).comp (volume_preserving_piFinSuccAbove (fun _:Fin 3=>ℝ) 0).symm).comp ((MeasurePreserving.id volume).prod (volume_preserving_finTwoArrow ℝ).symm)
  --> M : MeasurePreserving ((WithLp.toLp 2 ∘ ⇑(MeasurableEquiv.piFinSuccAbove (fun x => ℝ) 0).symm) ∘ Prod.map id ⇑MeasurableEquiv.finTwoArrow.symm) (volume.prod volume) volume
  have N:MeasurePreserving (fun p:ℝ×ℝ×ℝ=>v3 p.1 p.2.1 p.2.2) (volume.prod (volume.prod volume)) volume:=by
   refine M.congr (by unfold v3;fun_prop) (.of_forall fun p=>?_)
   --> p : ℝ × ℝ × ℝ
   --> ⊢ ((WithLp.toLp 2 ∘ ⇑(MeasurableEquiv.piFinSuccAbove (fun x => ℝ) 0).symm) ∘ Prod.map id ⇑MeasurableEquiv.finTwoArrow.symm) p = (fun p => v3 p.1 p.2.1 p.2.2) p
   ext i;/-> i : Fin 3  ⊢ (… p).ofLp i = ((fun p => v3 p.1 p.2.1 p.2.2) p).ofLp i -/ fin_cases i <;> simp [v3,ee] <;> rfl
  rw [←N.lintegral_comp m,lintegral_prod _ (by unfold v3;/-> ⊢ AEMeasurable (fun a => f (a.1 • ee 0 + a.2.1 • ee 1 + a.2.2 • ee 2)) (volume.prod (volume.prod volume)) -/ fun_prop)]
  --> ⊢ ∫⁻ (x : ℝ), ∫⁻ (y : ℝ × ℝ), f (v3 (x, y).1 (x, y).2.1 (x, y).2.2) ∂volume.prod volume = …
  exact lintegral_congr fun x=>lintegral_prod _ (by unfold v3;/-> x : ℝ  ⊢ AEMeasurable (fun y => f ((x, y).1 • ee 0 + (x, y).2.1 • ee 1 + (x, y).2.2 • ee 2)) (volume.prod volume) -/ fun_prop)
 rw [a,lintegral_congr fun x=>pol (fun y z=>f (v3 x y z)) (by unfold v3;/-> x : ℝ  ⊢ Measurable ↿fun y z => f (x • ee 0 + y • ee 1 + z • ee 2) -/ fun_prop)]
 --> ⊢ ∫⁻ (a : ℝ), ∫⁻ (r : ℝ) in Ioi 0, ∫⁻ (t : ℝ) in Ioo (-π) π, ENNReal.ofReal r * f (v3 a (r * cos t) (r * sin t)) = …
 have b (x:ℝ):=setLIntegral_eq_of_support_subset (μ:=volume) (s:=Ioi 0) (f:=fun r:ℝ=>∫⁻ t in Ioo (-π) π,.ofReal r*f (v3 x (r*cos t) (r*sin t))) (fun r h=>by
  --> x r : ℝ
  --> h : r ∈ Function.support fun r => ∫⁻ (t : ℝ) in Ioo (-π) π, ENNReal.ofReal r * f (v3 x (r * cos t) (r * sin t))
  --> ⊢ r ∈ Ioi 0
  by_contra k;/-> k : r ∉ Ioi 0  ⊢ False -/ simp [ENNReal.ofReal_of_nonpos (not_lt.1 k)] at h)
 --> b : ∀ (x : ℝ), ∫⁻ (x_1 : ℝ) in Ioi 0, ∫⁻ (t : ℝ) in Ioo (-π) π, ENNReal.ofReal x_1 * f (v3 x (x_1 * cos t) (x_1 * sin t)) = ∫⁻ (x_1 : ℝ), ∫⁻ (t : ℝ) in Ioo (-π) π, ENNReal.ofReal x_1 * f (v3 x (x_1 * cos t) (x_1 * sin t))
 simp_rw [b]
 --> ⊢ ∫⁻ (a : ℝ) (r : ℝ), … = …
 rw [pol _ (Measurable.lintegral_prod_right (by unfold v3;/-> ⊢ Measurable (Function.uncurry fun x y => ENNReal.ofReal x.2 * f (x.1 • ee 0 + (x.2 * cos y) • ee 1 + (x.2 * sin y) • ee 2)) -/ fun_prop))]
 --> ⊢ ∫⁻ (r : ℝ) in Ioi 0, ∫⁻ (t : ℝ) in Ioo (-π) π, ENNReal.ofReal r * ∫⁻ (t_1 : ℝ) in Ioo (-π) π, ENNReal.ofReal (r * sin t) * f (v3 (r * cos t) (r * sin t * cos t_1) (r * sin t * sin t_1)) = …
 refine setLIntegral_congr_fun measurableSet_Ioi fun r (h:0<r)=>?_
 --> r : ℝ;  h : 0 < r
 --> ⊢ ∫⁻ (t : ℝ) in Ioo (-π) π, ENNReal.ofReal r * ∫⁻ (t_1 : ℝ) in Ioo (-π) π, ENNReal.ofReal (r * sin t) * f (v3 (r * cos t) (r * sin t * cos t_1) (r * sin t * sin t_1)) = ENNReal.ofReal (4 * π * r ^ 2) * ∫⁻ (p : ℝ × ℝ), f (r • nv p) ∂m3
 rw [lintegral_prod _ (by fun_prop),m2,lintegral_withDensity_eq_lintegral_mul_non_measurable _ (by fun_prop) (by simp),←lintegral_const_mul' _ _ ENNReal.ofReal_ne_top,←restrict_Ioo_eq_restrict_Icc,←lintegral_indicator measurableSet_Ioo,←lintegral_indicator measurableSet_Ioo]
 --> ⊢ ∫⁻ (a : ℝ), (Ioo (-π) π).indicator (fun t => …) a = ∫⁻ (a : ℝ), (Ioo 0 π).indicator (fun a => ENNReal.ofReal (4 * π * r ^ 2) * ((fun t => ENNReal.ofReal (sin t / 2)) * fun x => ∫⁻ (y : ℝ), f (r • nv (x, y)) ∂m1) a) a ∂volume
 refine lintegral_congr fun t=>?_
 --> t : ℝ  ⊢ (Ioo (-π) π).indicator … t = (Ioo 0 π).indicator … t
 have:=pi_pos
 --> this : 0 < π
 by_cases k:t∈Ioo 0 π
 --> k : t ∈ Ioo 0 π
 · have s:=sin_pos_of_mem_Ioo k
   --> s : 0 < sin t
   rw [indicator_of_mem k,indicator_of_mem (by grind),lintegral_const_mul' _ _ ENNReal.ofReal_ne_top,restrict_Ioo_eq_restrict_Icc]
   --> ⊢ ENNReal.ofReal r * (ENNReal.ofReal (r * sin t) * ∫⁻ (a : ℝ) in Icc (-π) π, f (v3 (r * cos t) (r * sin t * cos a) (r * sin t * sin a))) = ENNReal.ofReal (4 * π * r ^ 2) * … t
   simp only [Pi.mul_apply,m1,withDensity_const,lintegral_smul_measure,smul_eq_mul,←mul_assoc]
   --> ⊢ ENNReal.ofReal r * ENNReal.ofReal (r * sin t) * … = ENNReal.ofReal (4 * π * r ^ 2) * ENNReal.ofReal (sin t / 2) * ENNReal.ofReal (1 / (2 * π)) * ∫⁻ (y : ℝ) in Icc (-π) π, f (r • nv (t, y)) ∂volume
   repeat rw [←ENNReal.ofReal_mul (by positivity)]
   --> ⊢ ENNReal.ofReal (r * (r * sin t)) * … = ENNReal.ofReal (4 * π * r ^ 2 * (sin t / 2) * (1 / (2 * π))) * …
   congr 2
   --> ⊢ r * (r * sin t) = 4 * π * r ^ 2 * (sin t / 2) * (1 / (2 * π))
   · field_simp;/-> ⊢ 2 ^ 2 = 4 -/ ring
   --> ⊢ (fun a => f (v3 (r * cos t) (r * sin t * cos a) (r * sin t * sin a))) = fun y => f (r • nv (t, y))
   · simp [nv,v3,smul_smul,mul_assoc]
 --> k : t ∉ Ioo 0 π
 · rw [indicator_of_notMem k,indicator_apply_eq_zero]
   --> ⊢ t ∈ Ioo (-π) π → … = 0
   intro j
   --> j : t ∈ Ioo (-π) π
   simp [ENNReal.ofReal_of_nonpos (mul_nonpos_of_nonneg_of_nonpos h.le (sin_nonpos_of_nonpos_of_neg_pi_le (by grind) j.1.le))]
lemma sph2 {f:Space→ℝ} (m:Measurable f) (i:Integrable f) (h:∀ᶠ T in atTop,0 ≤ ∫ r in (0:ℝ)..T,r^2*∫ p,f (r•nv p) ∂m3):0 ≤ ∫ x,f x:=by
 have c:Measurable fun p:ℝ×ℝ×ℝ=>p.1•nv p.2:=by fun_prop
 have e:volume=(((volume.restrict (Ioi (0:ℝ))).withDensity fun r=>.ofReal (4*π*r^2)).prod m3).map fun p=>p.1•nv p.2:=by
  refine Measure.ext_of_lintegral _ fun f m=>?_
  --> m✝ : Measurable f✝;  i : Integrable f✝ volume
  --> h : ∀ᶠ (T : ℝ) in atTop, 0 ≤ ∫ (r : ℝ) in 0..T, r ^ 2 * ∫ (p : ℝ × ℝ), f✝ (r • nv p) ∂m3
  --> f : Space → ENNReal  ⊢ ∫⁻ (a : Space), f a = ∫⁻ (a : Space), f a ∂…
  rw [sph f m,lintegral_map m c,lintegral_prod _ (by fun_prop),lintegral_withDensity_eq_lintegral_mul_non_measurable _ (by fun_prop) (by simp)];/-> ⊢ ∫⁻ (r : ℝ) in Ioi 0, ENNReal.ofReal (4 * π * r ^ 2) * ∫⁻ (p : ℝ × ℝ), f (r • nv p) ∂m3 = ∫⁻ (a : ℝ) in Ioi 0, ((fun r => ENNReal.ofReal (4 * π * r ^ 2)) * fun x => ∫⁻ (y : ℝ × ℝ), f ((x, y).1 • nv (x, y).2) ∂m3) a -/ rfl
 rw [e] at i ⊢
 --> i : Integrable f (Measure.map (fun p => p.1 • nv p.2) (((volume.restrict (Ioi 0)).withDensity fun r => ENNReal.ofReal (4 * π * r ^ 2)).prod m3))
 --> ⊢ 0 ≤ ∫ (x : Space), f x ∂Measure.map (fun p => p.1 • nv p.2) (((volume.restrict (Ioi 0)).withDensity fun r => ENNReal.ofReal (4 * π * r ^ 2)).prod m3)
 have j:Integrable (fun p:ℝ×ℝ×ℝ=>f (p.1•nv p.2)) _:=i.comp_measurable c
 --> j : Integrable (fun p => f (p.1 • nv p.2)) (((volume.restrict (Ioi 0)).withDensity fun r => ENNReal.ofReal (4 * π * r ^ 2)).prod m3)
 have k:=j.integral_prod_left
 --> k : Integrable (fun x => ∫ (y : ℝ × ℝ), f ((x, y).1 • nv (x, y).2) ∂m3) ((volume.restrict (Ioi 0)).withDensity fun r => ENNReal.ofReal (4 * π * r ^ 2))
 rw [integrable_withDensity_iff_integrable_smul' (by fun_prop) (by simp)] at k
 --> k : Integrable (fun x => (ENNReal.ofReal (4 * π * x ^ 2)).toReal • …) (volume.restrict (Ioi 0))
 rw [integral_map c.aemeasurable i.1,integral_prod _ j,integral_withDensity_eq_integral_toReal_smul (by fun_prop) (by simp)]
 --> ⊢ 0 ≤ ∫ (x : ℝ) in Ioi 0, (ENNReal.ofReal (4 * π * x ^ 2)).toReal • ∫ (y : ℝ × ℝ), f ((x, y).1 • nv (x, y).2) ∂m3
 refine ge_of_tendsto (intervalIntegral_tendsto_integral_Ioi 0 k tendsto_id) (h.mono fun T h=>?_)
 --> T : ℝ;  h : 0 ≤ ∫ (r : ℝ) in 0..T, r ^ 2 * ∫ (p : ℝ × ℝ), f (r • nv p) ∂m3
 --> ⊢ 0 ≤ ∫ (x : ℝ) in 0..id T, …
 have z (r:ℝ):=ENNReal.toReal_ofReal (show 0 ≤ 4*π*r^2 by positivity)
 --> z : ∀ (r : ℝ), (ENNReal.ofReal (4 * π * r ^ 2)).toReal = 4 * π * r ^ 2
 simp only [z];simp only [smul_eq_mul,mul_assoc (4*π),intervalIntegral.integral_const_mul,id];/-> ⊢ 0 ≤ 4 * π * ∫ (x : ℝ) in 0..T, x ^ 2 * ∫ (y : ℝ × ℝ), f (x • nv y) ∂m3 -/ positivity
def hd (f:Space→ℝ) (L:Space→Space→L[ℝ]ℝ) (x:Space):=(∑k,L x (ee k)^2)+(1-2/‖x‖)*f x^2
lemma hyd {f:Space→ℝ} {L} (d:∀x,HasFDerivAt (𝕜:=ℝ) f (L x) x) (cL:Continuous L) (s:HasCompactSupport f):∃c:ℝ,0 ≤ ∫ x,hd f L x+ -(3/4)*(f x-c*exp (-‖x‖))^2:=by
 have cf:Continuous f:=continuous_iff_continuousAt.2 fun t=>(d t).continuousAt
 have M:=p3.mom (fun r p=>f (r•nv p)) (fun r p=>L (r•nv p) (nv p)) (by fun_prop) (by fun_prop) fun r p=>((d _).comp_hasDerivAt r ((hasDerivAt_id' r).smul_const (nv p))).to (by simp)
 --> M : ∀ (t : ℝ), ∃ a b, HasDerivAt (fun t => ∫ (x : ℝ × ℝ), f (t • nv x) ∂m3) a t ∧ HasDerivAt (fun t => ∫ (x : ℝ × ℝ), f (t • nv x) ^ 2 ∂m3) b t ∧ ∀ (s : ℝ), 0 ≤ ∫ (x : ℝ × ℝ), (L (t • nv x)) (nv x) ^ 2 ∂m3 - a ^ 2 - s * (b - (2 * ∫ (x : ℝ × ℝ), f (t • nv x) ∂m3) * a) + s ^ 2 * (∫ (x : ℝ × ℝ), f (t • nv x) ^ 2 ∂m3 - (∫ (x : ℝ × ℝ), f (t • nv x) ∂m3) ^ 2)
 obtain ⟨c,H⟩:=rad M (p3.c fun r p=>∑k,L (r•nv p) (ee k)^2) (fun r=>by
  --> r : ℝ
  --> ⊢ 2 * (∫ (x : ℝ × ℝ), f (r • nv x) ^ 2 ∂m3 - (∫ (x : ℝ × ℝ), f (r • nv x) ∂m3) ^ 2) ≤ r ^ 2 * (∫ (x : ℝ × ℝ), ∑ k, (L (r • nv x)) (ee k) ^ 2 ∂m3 - ∫ (x : ℝ × ℝ), (L (r • nv x)) (nv x) ^ 2 ∂m3)
  have N:=p1.mom (fun t p=>f (r•nv (t,p))) (fun t p=>r*L (r•nv (t,p)) (nt (t,p))) (by fun_prop) (by fun_prop) fun t p=>((d _).comp_hasDerivAt t ((dv3 (hasDerivAt_cos t) ((hasDerivAt_sin t).mul_const (cos p)) ((hasDerivAt_sin t).mul_const (sin p))).const_smul r)).to (by simp [nv,nt])
  --> N : ∀ (t : ℝ), ∃ a b, HasDerivAt (fun t => ∫ (x : ℝ), f (r • nv (t, x)) ∂m1) a t ∧ HasDerivAt (fun t => ∫ (x : ℝ), f (r • nv (t, x)) ^ 2 ∂m1) b t ∧ ∀ (s : ℝ), 0 ≤ ∫ (x : ℝ), (r * (L (r • nv (t, x))) (nt (t, x))) ^ 2 ∂m1 - a ^ 2 - s * (b - (2 * ∫ (x : ℝ), f (r • nv (t, x)) ∂m1) * a) + s ^ 2 * (∫ (x : ℝ), f (r • nv (t, x)) ^ 2 ∂m1 - (∫ (x : ℝ), f (r • nv (t, x)) ∂m1) ^ 2)
  have A:=ang N (p1.c fun t p=>(r*L (r•nv (t,p)) (nt (t,p)))^2) (p1.c fun t p=>(r*L (r•nv (t,p)) (np (t,p)))^2) fun t=>by
   --> t : ℝ
   --> ⊢ ∫ (x : ℝ), f (r • nv (t, x)) ^ 2 ∂m1 ≤ sin t ^ 2 * ∫ (x : ℝ), (r * (L (r • nv (t, x))) (np (t, x))) ^ 2 ∂m1 + (∫ (x : ℝ), f (r • nv (t, x)) ∂m1) ^ 2
   have:=wirt (fun p=>f (r•nv (t,p))) (fun p=>sin t*(r*L (r•nv (t,p)) (np (t,p)))) (by fun_prop) (fun p=>((d _).comp_hasDerivAt p ((dv3 (hasDerivAt_const p (cos t)) ((hasDerivAt_cos p).const_mul (sin t)) ((hasDerivAt_sin p).const_mul (sin t))).const_smul r)).to (by simp [nv,np,v3];ring)) (by simp [nv])
   --> this : ∫ (t_1 : ℝ), f (r • nv (t, t_1)) ^ 2 ∂m1 ≤ ∫ (t_1 : ℝ), (sin t * (r * (L (r • nv (t, t_1))) (np (t, t_1)))) ^ 2 ∂m1 + (∫ (t_1 : ℝ), f (r • nv (t, t_1)) ∂m1) ^ 2
   simpa only [mul_pow (sin t),integral_const_mul] using this
  --> A : 2 * (∫ (t : ℝ), ∫ (x : ℝ), f (r • nv (t, x)) ^ 2 ∂m1 ∂m2 - (∫ (t : ℝ), ∫ (x : ℝ), f (r • nv (t, x)) ∂m1 ∂m2) ^ 2) ≤ ∫ (t : ℝ), ∫ (x : ℝ), (r * (L (r • nv (t, x))) (nt (t, x))) ^ 2 ∂m1 ∂m2 + ∫ (t : ℝ), ∫ (x : ℝ), (r * (L (r • nv (t, x))) (np (t, x))) ^ 2 ∂m1 ∂m2
  have a:=p3.i fun p=>(r*L (r•nv p) (nt p))^2
  --> a : HI m3 (fun p => (r * (L (r • nv p)) (nt p)) ^ 2) (∫ (x : ℝ × ℝ), (r * (L (r • nv x)) (nt x)) ^ 2 ∂m3)
  have b:=p3.i fun p=>(r*L (r•nv p) (np p))^2
  --> b : HI m3 (fun p => (r * (L (r • nv p)) (np p)) ^ 2) (∫ (x : ℝ × ℝ), (r * (L (r • nv x)) (np x)) ^ 2 ∂m3)
  rw [←integral_prod _ a.1,←integral_prod _ b.1,←integral_prod _ (p3.i fun p=>f (r•nv p)).1,←integral_prod _ (p3.i fun p=>f (r•nv p)^2).1] at A
  --> A : 2 * (∫ (z : ℝ × ℝ), f (r • nv z) ^ 2 ∂m2.prod m1 - (∫ (z : ℝ × ℝ), f (r • nv z) ∂m2.prod m1) ^ 2) ≤ ∫ (z : ℝ × ℝ), (r * (L (r • nv z)) (nt z)) ^ 2 ∂m2.prod m1 + ∫ (z : ℝ × ℝ), (r * (L (r • nv z)) (np z)) ^ 2 ∂m2.prod m1
  have:=(a.add b).le (((p3.i fun p=>∑k,L (r•nv p) (ee k)^2).add ((p3.i fun p=>L (r•nv p) (nv p)^2).mul (-1))).mul (r^2)) fun p=>by
   --> p : ℝ × ℝ
   --> ⊢ (r * (L (r • nv p)) (nt p)) ^ 2 + (r * (L (r • nv p)) (np p)) ^ 2 ≤ r ^ 2 * (∑ k, (L (r • nv p)) (ee k) ^ 2 + -1 * (L (r • nv p)) (nv p) ^ 2)
   generalize L (r•nv p)=l
   --> l : Space →L[ℝ] ℝ
   --> ⊢ (r * l (nt p)) ^ 2 + (r * l (np p)) ^ 2 ≤ r ^ 2 * (∑ k, l (ee k) ^ 2 + -1 * l (nv p) ^ 2)
   apply le_of_eq
   --> ⊢ (r * l (nt p)) ^ 2 + (r * l (np p)) ^ 2 = r ^ 2 * (∑ k, l (ee k) ^ 2 + -1 * l (nv p) ^ 2)
   simp only [nv,nt,np,v3,map_add,map_smul,smul_eq_mul,Fin.sum_univ_three]
   --> ⊢ (r * (-sin p.1 * l (ee 0) + cos p.1 * cos p.2 * l (ee 1) + cos p.1 * sin p.2 * l (ee 2))) ^ 2 + (r * (0 * l (ee 0) + -sin p.2 * l (ee 1) + cos p.2 * l (ee 2))) ^ 2 = r ^ 2 * (l (ee 0) ^ 2 + l (ee 1) ^ 2 + l (ee 2) ^ 2 + -1 * (cos p.1 * l (ee 0) + sin p.1 * cos p.2 * l (ee 1) + sin p.1 * sin p.2 * l (ee 2)) ^ 2)
   have:=sin_sq p.1;have:=sin_sq p.2;/-> this✝ : sin p.1 ^ 2 = 1 - cos p.1 ^ 2;  this : sin p.2 ^ 2 = 1 - cos p.2 ^ 2 -/ grobner
  --> this : ∫ (x : ℝ × ℝ), (r * (L (r • nv x)) (nt x)) ^ 2 ∂m3 + ∫ (x : ℝ × ℝ), (r * (L (r • nv x)) (np x)) ^ 2 ∂m3 ≤ r ^ 2 * (∫ (x : ℝ × ℝ), ∑ k, (L (r • nv x)) (ee k) ^ 2 ∂m3 + -1 * ∫ (x : ℝ × ℝ), (L (r • nv x)) (nv x) ^ 2 ∂m3)
  exact A.trans (by linarith))
 --> c : ℝ
 --> H : ∀ T > 2, ∫ (x : ℝ × ℝ), f (T • nv x) ∂m3 = 0 → ∫ (x : ℝ × ℝ), f (T • nv x) ^ 2 ∂m3 = 0 → 0 ≤ ∫ (t : ℝ) in 0..T, t ^ 2 * (∫ (x : ℝ × ℝ), ∑ k, (L (t • nv x)) (ee k) ^ 2 ∂m3 + (∫ (x : ℝ × ℝ), f (t • nv x) ^ 2 ∂m3) / 4 + 3 / 2 * (c * rexp (-t)) * ∫ (x : ℝ × ℝ), f (t • nv x) ∂m3 - 3 / 4 * (c * rexp (-t)) ^ 2) - 2 * t * ∫ (x : ℝ × ℝ), f (t • nv x) ^ 2 ∂m3
 use c
 --> ⊢ 0 ≤ ∫ (x : Space), hd f L x + -(3 / 4) * (f x - c * rexp (-‖x‖)) ^ 2
 by_cases i:Integrable fun x=>hd f L x+ -(3/4)*(f x-c*exp (-‖x‖))^2
 swap;/-> i : ¬Integrable (fun x => hd f L x + -(3 / 4) * (f x - c * rexp (-‖x‖)) ^ 2) volume -/ rw [integral_undef i]
 --> i : Integrable (fun x => hd f L x + -(3 / 4) * (f x - c * rexp (-‖x‖)) ^ 2) volume
 apply sph2 (by unfold hd;fun_prop) i
 --> ⊢ ∀ᶠ (T : ℝ) in atTop, 0 ≤ ∫ (r : ℝ) in 0..T, r ^ 2 * ∫ (p : ℝ × ℝ), hd f L (r • nv p) + -(3 / 4) * (f (r • nv p) - c * rexp (-‖r • nv p‖)) ^ 2 ∂m3
 obtain ⟨R,_,z⟩:=s.exists_pos_le_norm
 --> R : ℝ;  left✝ : 0 < R;  z : ∀ (x : Space), R ≤ ‖x‖ → f x = 0
 filter_upwards [eventually_gt_atTop 2,eventually_ge_atTop R] with T a b
 --> T : ℝ;  a : 2 < T;  b : R ≤ T
 have Z (p):f (T•nv p)=0:=z _ (by simpa [norm_smul,nnv] using b.trans (le_abs_self T))
 refine (H T a (by simp [Z]) (by simp [Z])).trans_eq (intervalIntegral.integral_congr_ae (.of_forall fun r h=>?_))
 --> r : ℝ;  h : r ∈ uIoc 0 T
 --> ⊢ r ^ 2 * (∫ (x : ℝ × ℝ), ∑ k, (L (r • nv x)) (ee k) ^ 2 ∂m3 + (∫ (x : ℝ × ℝ), f (r • nv x) ^ 2 ∂m3) / 4 + 3 / 2 * (c * rexp (-r)) * ∫ (x : ℝ × ℝ), f (r • nv x) ∂m3 - 3 / 4 * (c * rexp (-r)) ^ 2) - 2 * r * ∫ (x : ℝ × ℝ), f (r • nv x) ^ 2 ∂m3 = …
 rw [uIoc_of_le (by linarith)] at h
 --> h : r ∈ Ioc 0 T
 have h:=h.1
 --> h : 0 < r
 have:=((((p3.i fun p=>∑k,L (r•nv p) (ee k)^2).add ((p3.i fun p=>f (r•nv p)^2).mul (1/4-2/r))).add ((p3.i fun p=>f (r•nv p)).mul (3/2*c*exp (-r)))).add (p3.one.mul (-3/4*(c*exp (-r))^2))).to (g:=fun p=>hd f L (r•nv p)+ -(3/4)*(f (r•nv p)-c*exp (-‖r•nv p‖))^2) (fun p=>by simp only [hd,norm_smul,nnv,norm_of_nonneg h.le,mul_one];ring) rfl
 --> this : HI m3 (fun p => hd f L (r • nv p) + -(3 / 4) * (f (r • nv p) - c * rexp (-‖r • nv p‖)) ^ 2) (∫ (x : ℝ × ℝ), ∑ k, (L (r • nv x)) (ee k) ^ 2 ∂m3 + (1 / 4 - 2 / r) * ∫ (x : ℝ × ℝ), f (r • nv x) ^ 2 ∂m3 + 3 / 2 * c * rexp (-r) * ∫ (x : ℝ × ℝ), f (r • nv x) ∂m3 + -3 / 4 * (c * rexp (-r)) ^ 2 * 1)
 rw [this.2];field_simp;ring
abbrev X:=Fin 3→Space
abbrev V6:=Fin 6→ℝ
def rv (x:X):Fin 6→Space:=![x 0,x 1,x 2,x 0-x 1,x 0-x 2,x 1-x 2]
def rr (a:Fin 6) (x:X):=‖rv x a‖
@[fun_prop] lemma crr (a):Continuous (rr a):=by unfold rr;/-> ⊢ Continuous fun x => ‖rv x a‖ -/ fin_cases a <;> simp [rv] <;> fun_prop
def qq (A:V6) (x:X):=∑a,A a*rr a x^2
def gg (A:V6) (x:X):=exp (-qq A x)
@[fun_prop] lemma cgg (A):Continuous (gg A):=by unfold gg qq;/-> ⊢ Continuous fun x => rexp (-∑ a, A a * rr a x ^ 2) -/ fun_prop
lemma gp (A x):0<gg A x:=exp_pos _
def hh (A:V6):Fin 6→V6:=![![0, A 2 + A 4 + A 5, A 1 + A 3 + A 5, A 2 + A 4 + A 5, A 1 + A 3 + A 5, A 1 + A 2 + A 3 + A 4], ![A 2 + A 4 + A 5, 0, A 0 + A 3 + A 4, A 2 + A 4 + A 5, A 0 + A 2 + A 3 + A 5, A 0 + A 3 + A 4], ![A 1 + A 3 + A 5, A 0 + A 3 + A 4, 0, A 0 + A 1 + A 4 + A 5, A 1 + A 3 + A 5, A 0 + A 3 + A 4], ![A 2 + A 4 + A 5, A 2 + A 4 + A 5, A 0 + A 1 + A 4 + A 5, 0, A 0 + A 1 + A 2, A 0 + A 1 + A 2], ![A 1 + A 3 + A 5, A 0 + A 2 + A 3 + A 5, A 1 + A 3 + A 5, A 0 + A 1 + A 2, 0, A 0 + A 1 + A 2], ![A 1 + A 2 + A 3 + A 4, A 0 + A 3 + A 4, A 0 + A 3 + A 4, A 0 + A 1 + A 2, A 0 + A 1 + A 2, 0]]
def dd (A:V6) (a:Fin 6):=(∑b,hh A a b*A b)/2
def DD (A:V6):=(∑a,dd A a*A a)/3
lemma dde (A):dd A=![A 1*A 2 + A 1*A 4 + A 1*A 5 + A 2*A 3 + A 2*A 5 + A 3*A 4 + A 3*A 5 + A 4*A 5, A 0*A 2 + A 0*A 4 + A 0*A 5 + A 2*A 3 + A 2*A 4 + A 3*A 4 + A 3*A 5 + A 4*A 5, A 0*A 1 + A 0*A 3 + A 0*A 5 + A 1*A 3 + A 1*A 4 + A 3*A 4 + A 3*A 5 + A 4*A 5, A 0*A 2 + A 0*A 4 + A 0*A 5 + A 1*A 2 + A 1*A 4 + A 1*A 5 + A 2*A 4 + A 2*A 5, A 0*A 1 + A 0*A 3 + A 0*A 5 + A 1*A 2 + A 1*A 3 + A 1*A 5 + A 2*A 3 + A 2*A 5, A 0*A 1 + A 0*A 2 + A 0*A 3 + A 0*A 4 + A 1*A 3 + A 1*A 4 + A 2*A 3 + A 2*A 4]:=by ext a;/-> a : Fin 6  ⊢ dd A a = … a -/ fin_cases a <;> simp [dd,hh,Fin.sum_univ_six] <;> ring
lemma DDe (A):DD A=A 0*A 1*A 2 + A 0*A 1*A 4 + A 0*A 1*A 5 + A 0*A 2*A 3 + A 0*A 2*A 5 + A 0*A 3*A 4 + A 0*A 3*A 5 + A 0*A 4*A 5 + A 1*A 2*A 3 + A 1*A 2*A 4 + A 1*A 3*A 4 + A 1*A 3*A 5 + A 1*A 4*A 5 + A 2*A 3*A 4 + A 2*A 3*A 5 + A 2*A 4*A 5:=by simp [DD,dde,Fin.sum_univ_six];ring
def sh (A:V6) (a:Fin 6) (s:ℝ):V6:=fun b=>A b+if b=a then s else 0
@[simp] lemma sh0 (A a):sh A a 0=A:=by ext;/-> ⊢ sh A a 0 x✝ = A x✝ -/ simp [sh]
lemma Ds (A a s):DD (sh A a s)=DD A+s*dd A a:=by fin_cases a <;> simp [DDe,dde,sh] <;> ring
lemma ds (A a s b):dd (sh A a s) b=dd A b+s*hh A a b:=by fin_cases a <;> fin_cases b <;> simp [hh,dde,sh] <;> ring
lemma hs (A a b):hh A a b=hh A b a:=by fin_cases a <;> fin_cases b <;> rfl
lemma h0 (A a):hh A a a=0:=by fin_cases a <;> rfl
lemma gs (A a s x):gg (sh A a s) x=gg A x*exp (-s*rr a x^2):=by
 simp [gg,qq,sh,add_mul,Finset.sum_add_distrib,←exp_add,add_comm]
def Good (A:V6):=0<DD A∧(∀a,0<dd A a)∧∀a b,a≠b→0<hh A a b
lemma Good.hp {A} (h:Good A) (a b):0 ≤ hh A a b:=by
 by_cases e:a=b
 --> e : a = b
 · rw [e,h0]
 --> e : ¬a = b
 · exact (h.2.2 a b e).le
lemma hsh (A a s b c):hh (sh A a s) b c=hh A b c+s*hh (fun b=>if b=a then 1 else 0) b c:=by
 have k (B:V6):hh (fun b=>A b+s*B b) b c=hh A b c+s*hh B b c:=by fin_cases b <;> fin_cases c <;> simp [hh] <;> ring
 rw [←k];unfold sh;/-> ⊢ hh (fun b => A b + if b = a then s else 0) b c = hh (fun b => A b + s * if b = a then 1 else 0) b c -/ simp
lemma Good.up {A} (h:Good A) (a) (t:ℝ):Good (sh A a (t^2)):=by
 obtain ⟨p,i,j⟩:=id h
 --> p : 0 < DD A;  i : ∀ (a : Fin 6), 0 < dd A a;  j : ∀ (a b : Fin 6), a ≠ b → 0 < hh A a b
 refine ⟨by rw [Ds];have:=i a;positivity,fun b=>by rw [ds];have:=i b;have:=h.hp a b;positivity,fun b c n=>(j b c n).trans_le ?_⟩
 --> b c : Fin 6;  n : b ≠ c  ⊢ hh A b c ≤ hh (sh A a (t ^ 2)) b c
 have k (b):A b ≤ sh A a (t^2) b:=by unfold sh;/-> ⊢ A b ≤ A b + if b = a then t ^ 2 else 0 -/ split_ifs <;> simp [sq_nonneg]
 fin_cases b <;> fin_cases c <;> simp [hh] <;> linarith [k 0,k 1,k 2,k 3,k 4,k 5]
lemma Good.ev {A} (h:Good A) (a):∀ᶠ s in 𝓝 0,Good (sh A a s):=by
 have k (f:ℝ→ℝ) (c:Continuous f) (p:0<f 0):∀ᶠ s in 𝓝 0,0<f s:=(c.tendsto 0).eventually (lt_mem_nhds p)
 refine (k _ (by simp only [Ds];fun_prop) (by simpa using h.1)).and ((eventually_all.2 fun b=>k _ (by simp only [ds];fun_prop) (by simpa using h.2.1 b)).and (eventually_all.2 fun b=>eventually_all.2 fun c=>eventually_all.2 fun n=>k _ (by simp only [hsh];fun_prop) (by simpa using h.2.2 b c n)))
lemma ns (x:Space):‖x‖^2=x 0^2+x 1^2+x 2^2:=by simp [EuclideanSpace.norm_sq_eq,Fin.sum_univ_three]
def ZZ (A:V6):=√π^9/√(DD A)^3
lemma g3 {a:ℝ} (h:0<a):HI volume (fun x:Space=>exp (-a*‖x‖^2)) ((√π/√a)^3):=by
 have:∫ x:Space,exp (-a*‖x‖^2)=(√π/√a)^3:=by
  rw [GaussianFourier.integral_rexp_neg_mul_sq_norm h,←sqrt_div pi_pos.le,sqrt_eq_rpow,←rpow_natCast,←rpow_mul (by positivity)];/-> ⊢ (π / a) ^ (↑(Module.finrank ℝ Space) / 2) = (π / a) ^ (1 / 2 * ↑3) -/ norm_num
 exact ⟨.of_integral_ne_zero (by rw [this];positivity),this⟩
lemma shear {Y:Type} [MeasureSpace Y] [SigmaFinite (volume:Measure Y)] {f:Space→ℝ} {g:Y→ℝ} {a b} (h:HI volume f a) (k:HI volume g b) (m:Y→Space) (c:Measurable fun p:Space×Y=>f (p.1+m p.2)*g p.2):HI volume (fun p:Space×Y=>f (p.1+m p.2)*g p.2) (a*b):=by
 have i:Integrable (fun p:Space×Y=>f (p.1+m p.2)*g p.2) (volume.prod volume):=by
  refine (integrable_prod_iff' c.aestronglyMeasurable).2 ⟨.of_forall fun y=>(h.1.comp_add_right (m y)).mul_const (g y),?_⟩
  --> ⊢ Integrable (fun y => ∫ (x : Space), ‖f ((x, y).1 + m (x, y).2) * g (x, y).2‖ ∂volume) volume
  simp only [norm_mul,integral_mul_const,integral_add_right_eq_self (fun x=>‖f x‖)]
  --> ⊢ Integrable (fun y => (∫ (x : Space), ‖f x‖ ∂volume) * ‖g y‖) volume
  exact k.1.norm.const_mul _
 refine ⟨i,(integral_prod_symm _ i).trans ?_⟩
 --> ⊢ ∫ (y : Y) (x : Space), f ((x, y).1 + m (x, y).2) * g (x, y).2 = a * b
 simp only [integral_mul_const,integral_add_right_eq_self,integral_const_mul,h.2,k.2]
lemma G0 {A} (h:Good A):HI volume (gg A) (ZZ A):=by
 have a:=h.2.2 2 1 (by decide);have b:=h.2.1 2;have c:=h.1
 --> a : 0 < hh A 2 1;  b : 0 < dd A 2;  c : 0 < DD A
 have H:=shear (g3 a) (shear (g3 (div_pos b a)) (g3 (div_pos c b)) (fun z=>(-(A 5*hh A 2 1+A 3*A 4)/dd A 2)•z) (by fun_prop)) (fun p=>(-A 3/hh A 2 1)•p.1+(-A 4/hh A 2 1)•p.2) (by fun_prop)
 --> H : HI volume (fun p => rexp (-hh A 2 1 * ‖p.1 + ((-A 3 / hh A 2 1) • p.2.1 + (-A 4 / hh A 2 1) • p.2.2)‖ ^ 2) * (rexp (-(dd A 2 / hh A 2 1) * ‖p.2.1 + (-(A 5 * hh A 2 1 + A 3 * A 4) / dd A 2) • p.2.2‖ ^ 2) * rexp (-(DD A / dd A 2) * ‖p.2.2‖ ^ 2))) ((√π / √(hh A 2 1)) ^ 3 * ((√π / √(dd A 2 / hh A 2 1)) ^ 3 * (√π / √(DD A / dd A 2)) ^ 3))
 have M:MeasurePreserving (fun x:X=>(x 0,x 1,x 2)):=((MeasurePreserving.id volume).prod (volume_preserving_finTwoArrow Space)).comp (volume_preserving_piFinSuccAbove (fun _:Fin 3=>Space) 0)
 rw [←M.map_eq] at H
 --> H : HI (Measure.map (fun x => (x 0, x 1, x 2)) volume) … …
 refine HI.to ⟨H.1.comp_measurable M.1,(integral_map M.1.aemeasurable H.1.1).symm.trans H.2⟩ (fun x=>?_) ?_
 --> x : X
 --> ⊢ ((fun p => rexp (-hh A 2 1 * ‖p.1 + ((-A 3 / hh A 2 1) • p.2.1 + (-A 4 / hh A 2 1) • p.2.2)‖ ^ 2) * (rexp (-(dd A 2 / hh A 2 1) * ‖p.2.1 + (-(A 5 * hh A 2 1 + A 3 * A 4) / dd A 2) • p.2.2‖ ^ 2) * rexp (-(DD A / dd A 2) * ‖p.2.2‖ ^ 2))) ∘ fun x => (x 0, x 1, x 2)) x = gg A x
 · simp only [Function.comp,←exp_add,gg,qq,rr,ns,Fin.sum_univ_six]
   congr 1;simp [rv];field_simp;simp [DDe,dde,hh];ring
 --> ⊢ (√π / √(hh A 2 1)) ^ 3 * ((√π / √(dd A 2 / hh A 2 1)) ^ 3 * (√π / √(DD A / dd A 2)) ^ 3) = ZZ A
 · rw [ZZ,sqrt_div b.le,sqrt_div c.le];/-> ⊢ (√π / √(hh A 2 1)) ^ 3 * ((√π / (√(dd A 2) / √(hh A 2 1))) ^ 3 * (√π / (√(DD A) / √(dd A 2))) ^ 3) = √π ^ 9 / √(DD A) ^ 3 -/ field_simp
lemma dif {A} (h:Good A) (a) {F:X→ℝ} {m:V6→ℝ} {v} (H:∀A,Good A→HI volume (fun x=>F x*gg A x) (m A)) (d:HasDerivAt (fun s=>m (sh A a s)) v 0):HI volume (fun x=>rr a x^2*F x*gg A x) (-v):=by
 obtain ⟨e,p,k⟩:=Metric.eventually_nhds_iff.1 (h.ev a)
 --> e : ℝ;  p : e > 0;  k : ∀ ⦃y : ℝ⦄, dist y 0 < e → Good (sh A a y)
 have K:=(H _ (@k (-(e/2)) (by simp [abs_of_pos p,p]))).1
 --> K : Integrable (fun x => F x * gg (sh A a (-(e / 2))) x) volume
 have:=hasDerivAt_integral_of_dominated_loc_of_deriv_le (μ:=volume) (F:=fun s x=>F x*gg (sh A a s) x) (F':=fun s x=> -rr a x^2*(F x*gg (sh A a s) x)) (Ioi_mem_nhds (show -(e/4)<0 by linarith)) ((h.ev a).mono fun s h=>(H _ h).1.1) (by simpa using (H _ h).1) (by rw [sh0];exact .mul (Continuous.aestronglyMeasurable (by fun_prop)) (H _ h).1.1) (.of_forall fun x s (l:_<s)=>?_) (K.norm.const_mul (4/e)) (.of_forall fun x s _=>?_)
 --> this : Integrable (fun x => -rr a x ^ 2 * (F x * gg (sh A a 0) x)) volume ∧ HasDerivAt (fun n => ∫ (a_1 : X), F a_1 * gg (sh A a n) a_1) (∫ (a_1 : X), -rr a a_1 ^ 2 * (F a_1 * gg (sh A a 0) a_1)) 0
 · refine (HI.mul ⟨this.1,this.2.unique (d.congr_of_eventuallyEq ((h.ev a).mono fun s h=>(H _ h).2))⟩ (-1)).to (fun x=>by rw [sh0];ring) (by ring)
 --> x : X;  s : ℝ;  l : -(e / 4) < s
 --> ⊢ ‖-rr a x ^ 2 * (F x * gg (sh A a s) x)‖ ≤ 4 / e * ‖F x * gg (sh A a (-(e / 2))) x‖
 · have u:rr a x^2 ≤ 4/e*exp (e/4*rr a x^2):=by
    rw [div_mul_eq_mul_div,le_div_iff₀ p];/-> ⊢ rr a x ^ 2 * e ≤ 4 * rexp (e / 4 * rr a x ^ 2) -/ linarith [add_one_le_exp (e/4*rr a x^2)]
   have w:rr a x^2*exp (-s*rr a x^2) ≤ 4/e*exp (- -(e/2)*rr a x^2):=by
    refine (mul_le_mul_of_nonneg_right u (exp_pos _).le).trans ?_
    --> ⊢ 4 / e * rexp (e / 4 * rr a x ^ 2) * rexp (-s * rr a x ^ 2) ≤ 4 / e * rexp (- -(e / 2) * rr a x ^ 2)
    rw [mul_assoc,←exp_add,←add_mul];gcongr;/-> ⊢ e / 4 + -s ≤ - -(e / 2) -/ linarith
   simp only [gs,norm_mul,norm_neg,norm_eq_abs,abs_exp,abs_sq]
   --> ⊢ rr a x ^ 2 * (|F x| * (|gg A x| * rexp (-s * rr a x ^ 2))) ≤ 4 / e * (|F x| * (|gg A x| * rexp (- -(e / 2) * rr a x ^ 2)))
   linarith [mul_le_mul_of_nonneg_left w (show 0 ≤ |F x| *|gg A x| by positivity)]
 --> x : X;  s : ℝ;  x✝ : s ∈ Ioi (-(e / 4))
 --> ⊢ HasDerivAt (fun x_1 => F x * gg (sh A a x_1) x) (-rr a x ^ 2 * (F x * gg (sh A a s) x)) s
 · simp only [gs]
   --> ⊢ HasDerivAt (fun x_1 => F x * (gg A x * rexp (-x_1 * rr a x ^ 2))) (-rr a x ^ 2 * (F x * (gg A x * rexp (-s * rr a x ^ 2)))) s
   exact ((((hasDerivAt_id' s).fun_neg.mul_const _).exp.const_mul _).const_mul _).to (by ring)
lemma coul (A a) {F:X→ℝ} (c:Measurable F) (p:∀x,0 ≤ F x) {m B:ℝ→ℝ} {l} (H:∀t,HI volume (fun x=>F x*gg (sh A a (t^2)) x) (m t)) (d:∀t,HasDerivAt B (m t) t) (z:B 0=0) (L:Tendsto B atTop (𝓝 l)):HI volume (fun x=>(rr a x)⁻¹*F x*gg A x) (2/√π*l):=by
 have P (A x):=mul_nonneg (p x) (gp A x).le
 --> P : ∀ (A : V6) (x : X), 0 ≤ F x * gg A x
 have i:Integrable (fun p:ℝ×X=>F p.2*gg (sh A a (p.1^2)) p.2) ((volume.restrict (Ioi 0)).prod volume):=by
  refine (integrable_prod_iff (Measurable.aestronglyMeasurable (by simp only [gs];fun_prop))).2 ⟨.of_forall fun t=>(H t).1,?_⟩
  --> ⊢ Integrable (fun x => ∫ (y : X), ‖F (x, y).2 * gg (sh A a ((x, y).1 ^ 2)) (x, y).2‖) (volume.restrict (Ioi 0))
  simp only [norm_of_nonneg (P _ _),(H _).2]
  --> ⊢ Integrable (fun x => m x) (volume.restrict (Ioi 0))
  exact integrableOn_Ioi_deriv_of_nonneg' (fun t _=>d t) (fun t _=>(H t).pos (P _)) L
 refine ((hi i.integral_prod_right).mul (2/√π)).to (fun x=>?_) ?_
 --> x : X
 --> ⊢ 2 / √π * ∫ (x_1 : ℝ) in Ioi 0, F (x_1, x).2 * gg (sh A a ((x_1, x).1 ^ 2)) (x_1, x).2 = (rr a x)⁻¹ * F x * gg A x
 · have (t:ℝ):-t^2*rr a x^2= -(rr a x^2)*t^2:=by ring
   simp only [gs,integral_const_mul,this,integral_gaussian_Ioi]
   --> ⊢ 2 / √π * (F x * (gg A x * (√(π / rr a x ^ 2) / 2))) = (rr a x)⁻¹ * F x * gg A x
   rw [sqrt_div pi_pos.le,sqrt_sq (show 0 ≤ rr a x from norm_nonneg _)];/-> ⊢ 2 / √π * (F x * (gg A x * (√π / rr a x / 2))) = (rr a x)⁻¹ * F x * gg A x -/ field_simp
 --> ⊢ 2 / √π * ∫ (x : X), ∫ (x_1 : ℝ) in Ioi 0, F (x_1, x).2 * gg (sh A a ((x_1, x).1 ^ 2)) (x_1, x).2 = 2 / √π * l
 · rw [←integral_prod_symm _ i,integral_prod _ i];simp only [(H _).2]
   --> ⊢ 2 / √π * ∫ (x : ℝ) in Ioi 0, m x = 2 / √π * l
   rw [integral_Ioi_of_hasDerivAt_of_nonneg' (fun t _=>d t) (fun t _=>(H t).pos (P _)) L,z,sub_zero]
lemma du {D d:ℝ} (h:0<D) (k:0<d) (t:ℝ):HasDerivAt (fun t=>t/√(D+t^2*d)) (D/√(D+t^2*d)^3) t:=by
 have p:0<D+t^2*d:=by positivity
 refine ((hasDerivAt_id' t).fun_div ((((hasDerivAt_id' t).sq2.mul_const d).const_add D).sqrt p.ne') (by positivity)).to ?_
 have e:=sq_sqrt p.le;have:=sqrt_pos.2 p
 generalize √(D+t^2*d)=s at *
 field_simp;linarith
lemma lu (D:ℝ) {d:ℝ} (k:0<d):Tendsto (fun t=>t/√(D+t^2*d)) atTop (𝓝 (√d)⁻¹):=by
 have:=((((tendsto_pow_atTop (α:=ℝ) two_ne_zero).const_div_atTop D).add_const d).sqrt).inv₀ (by positivity)
 rw [zero_add] at this
 refine this.congr' ((eventually_gt_atTop 0).mono fun t h=>?_)
 dsimp only
 rw [show D/t^2+d=(D+t^2*d)/t^2 by field_simp,sqrt_div' _ (sq_nonneg t),sqrt_sq h.le,inv_div]
def ww (A:V6) (a):=2/√π*√(DD A/dd A a)
lemma G1 (a A) (h:Good A):HI volume (fun x=>(rr a x)⁻¹*gg A x) (ZZ A*ww A a):=by
 have p:=h.1;have q:=h.2.1 a
 --> p : 0 < DD A;  q : 0 < dd A a
 refine (coul A a (F:=fun _=>1) measurable_const (by simp) (fun t=>(G0 (h.up a t)).to (by simp) rfl) (fun t=>((du p q t).const_mul (√π^9/DD A)).to (by rw [ZZ,Ds];field_simp)) (by simp) ((lu _ q).const_mul _)).to (by simp) ?_
 --> ⊢ 2 / √π * (√π ^ 9 / DD A * (√(dd A a))⁻¹) = ZZ A * ww A a
 rw [ZZ,ww,sqrt_div p.le];field_simp;/-> ⊢ √(DD A) ^ 2 = DD A -/ rw [sq_sqrt p.le]
lemma G11 {A} (h:Good A) (a b) (k:DD A*hh A a b ≤ dd A a*dd A b):HI volume (fun x=>(rr a x)⁻¹*(rr b x)⁻¹*gg A x) (ZZ A*ww A a*ww A b*Numerics.asn √(1-DD A*hh A a b/(dd A a*dd A b))):=by
 have p:=h.1;have q:=h.2.1 a;have r:=h.2.1 b;have n:=h.hp a b
 --> p : 0 < DD A;  q : 0 < dd A a;  r : 0 < dd A b;  n : 0 ≤ hh A a b
 rcases k.eq_or_lt with k|k
 --> k : DD A * hh A a b = dd A a * dd A b
 · have w (t:ℝ):ww (sh A a (t^2)) b=ww A b:=by
    rw [ww,ww,Ds,ds];congr 2;rw [div_eq_div_iff (by positivity) r.ne'];/-> ⊢ (DD A + t ^ 2 * dd A a) * dd A b = DD A * (dd A b + t ^ 2 * hh A a b) -/ linear_combination -t^2*k
   refine (coul A a (F:=fun x=>(rr b x)⁻¹) (by fun_prop) (fun x=>by simp [rr]) (fun t=>G1 b _ (h.up a t)) (fun t=>((du p q t).const_mul (√π^9/DD A*ww A b)).to (by rw [w,ZZ,Ds];field_simp)) (by simp) ((lu _ q).const_mul _)).to (fun _=>rfl) ?_
   --> ⊢ 2 / √π * (√π ^ 9 / DD A * ww A b * (√(dd A a))⁻¹) = ZZ A * ww A a * ww A b * …
   rw [k,div_self (mul_pos q r).ne',sub_self,sqrt_zero,Numerics.asn,if_pos rfl]
   --> ⊢ 2 / √π * (√π ^ 9 / DD A * ww A b * (√(dd A a))⁻¹) = ZZ A * ww A a * ww A b * 1
   generalize ww A b=u
   --> u : ℝ  ⊢ 2 / √π * (√π ^ 9 / DD A * u * (√(dd A a))⁻¹) = ZZ A * ww A a * u * 1
   rw [ZZ,ww,sqrt_div p.le];field_simp;rw [sq_sqrt p.le];/-> ⊢ u * DD A = DD A * u -/ try ring
 --> k : DD A * hh A a b < dd A a * dd A b
 have o:0<1-DD A*hh A a b/(dd A a*dd A b):=sub_pos.2 ((div_lt_one (by positivity)).2 k)
 have e:=sq_sqrt o.le;have o:=sqrt_pos.2 o
 --> e : √(1 - DD A * hh A a b / (dd A a * dd A b)) ^ 2 = 1 - DD A * hh A a b / (dd A a * dd A b)
 --> o : 0 < √(1 - DD A * hh A a b / (dd A a * dd A b))
 generalize √(1-DD A*hh A a b/(dd A a*dd A b))=R at *
 --> R : ℝ;  e : R ^ 2 = 1 - DD A * hh A a b / (dd A a * dd A b);  o : 0 < R
 --> ⊢ HI volume (fun x => (rr a x)⁻¹ * (rr b x)⁻¹ * gg A x) (ZZ A * ww A a * ww A b * Numerics.asn R)
 refine (coul A a (F:=fun x=>(rr b x)⁻¹) (by fun_prop) (fun x=>by simp [rr]) (fun t=>G1 b _ (h.up a t)) (B:=fun t=>2*√π^8/(DD A*R*√(dd A a)*√(dd A b))*√(DD A)*arcsin (R*√(dd A a)*(t/√(DD A+t^2*dd A a)))) (fun t=>?_) (by simp) (((continuous_arcsin.tendsto _).comp ((lu _ q).const_mul _)).const_mul _)).to (fun _=>rfl) ?_
 --> t : ℝ
 --> ⊢ HasDerivAt (fun t => 2 * √π ^ 8 / (DD A * R * √(dd A a) * √(dd A b)) * √(DD A) * arcsin (R * √(dd A a) * (t / √(DD A + t ^ 2 * dd A a)))) (ZZ (sh A a (t ^ 2)) * ww (sh A a (t ^ 2)) b) t
 · have u:0<DD A+t^2*dd A a:=by positivity
   have v:0<dd A b+t^2*hh A a b:=by positivity
   have E:1-(R*√(dd A a)*(t/√(DD A+t^2*dd A a)))^2=DD A*(dd A b+t^2*hh A a b)/(dd A b*(DD A+t^2*dd A a)):=by
    simp only [mul_pow,div_pow,e,sq_sqrt q.le,sq_sqrt u.le];field_simp;/-> ⊢ dd A b * (DD A + dd A a * t ^ 2) - (dd A a * dd A b - DD A * hh A a b) * t ^ 2 = DD A * (dd A b + hh A a b * t ^ 2) -/ ring
   have P:=lt_of_lt_of_eq (by positivity:(0:ℝ)<_) E.symm
   --> P : 0 < 1 - (R * √(dd A a) * (t / √(DD A + t ^ 2 * dd A a))) ^ 2
   refine (((hasDerivAt_arcsin (by intro z;rw [z] at P;norm_num at P) (by intro z;rw [z] at P;norm_num at P)).comp t ((du p q t).const_mul (R*√(dd A a)))).const_mul _).to ?_
   --> ⊢ … * (1 / √(1 - … ^ 2) * (R * √(dd A a) * (DD A / √(DD A + t ^ 2 * dd A a) ^ 3))) = ZZ (sh A a (t ^ 2)) * ww (sh A a (t ^ 2)) b
   rw [E,ZZ,ww,Ds,ds,sqrt_div u.le,sqrt_div (by positivity),sqrt_mul p.le,sqrt_mul r.le];/-> ⊢ … * (1 / (√(DD A) * √(dd A b + t ^ 2 * hh A a b) / (√(dd A b) * √(DD A + t ^ 2 * dd A a))) * …) = √π ^ 9 / √(DD A + t ^ 2 * dd A a) ^ 3 * (2 / √π * (√(DD A + t ^ 2 * dd A a) / √(dd A b + t ^ 2 * hh A a b))) -/ field_simp
 --> ⊢ 2 / √π * (2 * √π ^ 8 / (DD A * R * √(dd A a) * √(dd A b)) * √(DD A) * arcsin (R * √(dd A a) * (√(dd A a))⁻¹)) = ZZ A * ww A a * ww A b * Numerics.asn R
 · rw [mul_inv_cancel_right₀ (by positivity),ZZ,ww,ww,sqrt_div p.le,sqrt_div p.le,Numerics.asn,if_neg o.ne'];field_simp;rw [sq_sqrt p.le];try ring
lemma dl (a b:ℝ):HasDerivAt (fun s=>a+s*b) b 0:=(hasDerivAt_mul_const b).const_add a
lemma dD (A a):HasDerivAt (fun s=>DD (sh A a s)) (dd A a) 0:=by simp only [Ds];/-> ⊢ HasDerivAt (fun s => DD A + s * dd A a) (dd A a) 0 -/ apply dl
lemma dE (A a b):HasDerivAt (fun s=>dd (sh A a s) b) (hh A a b) 0:=by simp only [ds];/-> ⊢ HasDerivAt (fun s => dd A b + s * hh A a b) (hh A a b) 0 -/ apply dl
lemma dsq {f:ℝ→ℝ} {a} (h:HasDerivAt f a 0) (p:0<f 0):HasDerivAt (fun s=>√(f s)) (√(f 0)*a/(2*f 0)) 0:=(h.sqrt p.ne').to (by field_simp;/-> ⊢ a * f 0 = a * √(f 0) ^ 2 -/ rw [sq_sqrt p.le])
lemma dZ {A} (h:Good A) (a):HasDerivAt (fun s=>ZZ (sh A a s)) (-(ZZ A*(3/2*(dd A a/DD A)))) 0:=by
 have p:=h.1
 --> p : 0 < DD A
 exact ((hasDerivAt_const _ _).fun_div ((dsq (dD A a) (by simpa)).fun_pow 3) (by rw [sh0];positivity)).to (by simp [ZZ];/-> ⊢ -(√π ^ 9 * (3 * √(DD A) ^ 2 * (√(DD A) * dd A a / (2 * DD A)))) / (√(DD A) ^ 3) ^ 2 = -(√π ^ 9 / √(DD A) ^ 3 * (3 / 2 * (dd A a / DD A))) -/ field_simp)
lemma G2 (a A) (h:Good A):HI volume (fun x=>rr a x^2*gg A x) (ZZ A*(3/2*(dd A a/DD A))):=
 (dif h a (F:=fun _=>1) (fun A h=>(G0 h).to (by simp) rfl) (dZ h a)).to (by simp) (by simp)
lemma G22 {A} (h:Good A) (a b):HI volume (fun x=>rr a x^2*rr b x^2*gg A x) (ZZ A*(15/4*(dd A a/DD A)*(dd A b/DD A)-3/2*hh A a b/DD A)):=by
 have p:=h.1.ne'
 --> p : DD A ≠ 0
 exact (dif h a (G2 b) ((dZ h a).fun_mul (((dE A a b).fun_div (dD A a) (by simpa)).const_mul _))).to (fun _=>rfl) (by simp only [sh0];field_simp;/-> ⊢ -(ZZ A * 3 * (-(3 * dd A a * dd A b) + 2 * (DD A * hh A a b - dd A a * dd A b)) * 4) = ZZ A * 2 * (2 * dd A a * dd A b * 15 - 3 * DD A * hh A a b * 4) -/ ring)
lemma G21 {A} (h:Good A) (a b):HI volume (fun x=>rr a x^2*(rr b x)⁻¹*gg A x) (ZZ A*ww A b*(dd A a/DD A+hh A b a/(2*dd A b))):=by
 have p:=h.1;have q:=h.2.1 b
 --> p : 0 < DD A;  q : 0 < dd A b
 exact (dif h a (G1 b) ((dZ h a).fun_mul ((dsq ((dD A a).fun_div (dE A a b) (by rw [sh0];positivity)) (by rw [sh0];positivity)).const_mul (2/√π)))).to (fun _=>rfl) (by simp only [sh0,ww,hs A a b];field_simp;/-> ⊢ -(ZZ A * (-(3 * dd A a * dd A b) + (dd A a * dd A b - DD A * hh A b a))) = ZZ A * (2 * dd A a * dd A b + DD A * hh A b a) -/ ring)
open Numerics (kk)
def BB (A:V6):V6:=![-2*(A 0^2*kk + A 0^2 + A 0*A 1*kk + A 0*A 2*kk + A 0*A 3 + A 0*A 4 - A 1*A 3 - A 2*A 4), -2*(A 0*A 1*kk - A 0*A 3 + A 1^2*kk + A 1^2 + A 1*A 2*kk + A 1*A 3 + A 1*A 5 - A 2*A 5), -2*(A 0*A 2*kk - A 0*A 4 + A 1*A 2*kk - A 1*A 5 + A 2^2*kk + A 2^2 + A 2*A 4 + A 2*A 5), 2*A 0*A 1*kk - 2*A 0*A 3 - 2*A 1*A 3 - 4*A 3^2 - 2*A 3*A 4 - 2*A 3*A 5 + 2*A 4*A 5, 2*A 0*A 2*kk - 2*A 0*A 4 - 2*A 2*A 4 - 2*A 3*A 4 + 2*A 3*A 5 - 4*A 4^2 - 2*A 4*A 5, 2*A 1*A 2*kk - 2*A 1*A 5 - 2*A 2*A 5 + 2*A 3*A 4 - 2*A 3*A 5 - 2*A 4*A 5 - 4*A 5^2]
def TT (A:V6):ℝ:=3*A 0*kk + 3*A 0 + 3*A 1*kk + 3*A 1 + 3*A 2*kk + 3*A 2 + 6*A 3 + 6*A 4 + 6*A 5
def PM:Fin 6→Fin 6→Fin 6:=![![0, 1, 2, 3, 4, 5], ![0, 2, 1, 4, 3, 5], ![1, 0, 2, 3, 5, 4], ![1, 2, 0, 5, 3, 4], ![2, 0, 1, 4, 5, 3], ![2, 1, 0, 5, 4, 3]]
def PS:Fin 6→Fin 3→Fin 3:=![![0, 1, 2], ![0, 2, 1], ![1, 0, 2], ![1, 2, 0], ![2, 0, 1], ![2, 1, 0]]
def MT:Fin 6→Fin 6→Fin 6:=![![0, 1, 2, 3, 4, 5], ![1, 0, 4, 5, 2, 3], ![2, 3, 0, 1, 5, 4], ![3, 2, 5, 4, 0, 1], ![4, 5, 1, 0, 3, 2], ![5, 4, 3, 2, 1, 0]]
lemma mb:∀p,Function.Bijective (MT p):=by decide
lemma mc:∀p q,PS (MT p q)=PS p∘PS q:=by decide
open scoped BoundedContinuousFunction
open Function (update)
section
variable {Y:Type} [NormedAddCommGroup Y] [NormedSpace ℝ Y]
def Dv (v:Y) (f:Y→ℝ) (x:Y):=fderiv ℝ f x v
abbrev Sm (f:Y→ℝ):=ContDiff ℝ (⊤:ℕ∞) f
lemma smd {f:Y→ℝ} (h:Sm f) (x):HasFDerivAt f (fderiv ℝ f x) x:=(h.differentiable (by simp) x).hasFDerivAt
lemma smD {f:Y→ℝ} (h:Sm f) (v):Sm (Dv v f):=(h.fderiv_right (by simp)).clm_apply contDiff_const
def Te (f:Y→ℝ):=Sm f∧HasCompactSupport f
lemma Te.D {f:Y→ℝ} (h:Te f) (v):Te (Dv v f):=⟨smD h.1 v,h.2.fderiv_apply ℝ v⟩
lemma Te.sq {f:Y→ℝ} (h:Te f):Te fun x=>f x^2:=⟨h.1.pow 2,h.2.comp_left (g:=fun x:ℝ=>x^2) (by simp)⟩
variable [MeasurableSpace Y] [BorelSpace Y] {μ:Measure Y}
lemma Te.i [IsFiniteMeasureOnCompacts μ] {f:Y→ℝ} (h:Te f):HI μ f (∫ x,f x ∂μ):=hi (h.1.continuous.integrable_of_hasCompactSupport h.2)
lemma Te.b {f g:Y→ℝ} (h:Te f) (c:Continuous g) (p:∀x,0<g x):∃b:Y→ᵇℝ,∀x,f x=b x*g x:=
 ⟨ofCompactSupport (fun x=>f x*(g x)⁻¹) (h.1.continuous.mul (c.inv₀ fun x=>(p x).ne')) h.2.mul_right,fun x=>(inv_mul_cancel_right₀ (p x).ne' _).symm⟩
lemma bi {g:Y→ℝ} (i:Integrable g μ) (b:Y→ᵇℝ):Integrable (fun x=>b x*g x) μ:=i.bdd_mul b.continuous.aestronglyMeasurable (.of_forall b.norm_coe_le_norm)
lemma Te.w {f g V:Y→ℝ} (h:Te f) (c:Continuous g) (p:∀x,0<g x) (i:Integrable (fun x=>V x*g x) μ):Integrable (fun x=>V x*f x) μ:=by
 obtain ⟨b,e⟩:=h.b c p
 --> b : Y →ᵇ ℝ;  e : ∀ (x : Y), f x = b x * g x
 exact (bi i b).congr (.of_forall fun x=>by simp only [e];/-> x : Y  ⊢ b x * (V x * g x) = V x * (b x * g x) -/ ring)
end
lemma good1:Good fun _=>1:=by
 refine ⟨by norm_num [DDe],fun a=>?_,fun a b=>?_⟩
 --> a : Fin 6  ⊢ 0 < dd (fun x => 1) a
 · fin_cases a <;> norm_num [dde]
 --> a b : Fin 6  ⊢ a ≠ b → 0 < hh (fun x => 1) a b
 · fin_cases a <;> fin_cases b <;> norm_num [hh]
lemma Te.r {f:X→ℝ} (h:Te f) (a):Integrable fun x=>(rr a x)⁻¹*f x:=h.w (cgg _) (gp _) (G1 a _ good1).1
lemma fib {F:X→ℝ} {a} (h:HI volume F a) (i) (p:∀x,0 ≤ ∫ y,F (update x i y)):0 ≤ a:=by
 have M:=(volume_preserving_piFinSuccAbove (fun _:Fin 3=>Space) i).symm
 --> M : MeasurePreserving (⇑(MeasurableEquiv.piFinSuccAbove (fun x => Space) i).symm) volume volume
 rw [←h.2,←M.integral_comp']
 --> ⊢ 0 ≤ ∫ (x : Space × (Fin 2 → Space)), F ((MeasurableEquiv.piFinSuccAbove (fun x => Space) i).symm x) ∂volume
 refine le_of_le_of_eq (integral_nonneg fun z=>?_) (integral_prod_symm _ (M.integrable_comp_of_integrable h.1)).symm
 --> z : Fin 2 → Space
 --> ⊢ 0 z ≤ ∫ (x : Space), (F ∘ ⇑(MeasurableEquiv.piFinSuccAbove (fun x => Space) i).symm) (x, z)
 have:=p (i.insertNth 0 z)
 --> this : 0 ≤ ∫ (y : Space), F (update (i.insertNth 0 z) i y)
 simp only [Fin.update_insertNth] at this;/-> this : 0 ≤ ∫ (y : Space), F (i.insertNth y z) -/ exact this
def ro (y:Space):=exp (-‖y‖)^2
lemma iro:Integrable ro:=by
 refine (integrable_fun_norm_addHaar (volume:Measure Space) (f:=fun r=>exp (-r)^2)).2 ?_
 --> ⊢ IntegrableOn (fun y => y ^ (Module.finrank ℝ Space - 1) • rexp (-y) ^ 2) (Ioi 0) volume
 refine (integrableOn_rpow_mul_exp_neg_mul_rpow (s:=2) (p:=1) (b:=2) (by norm_num) (by norm_num) (by norm_num)).congr (.of_forall fun x=>?_)
 --> x : ℝ
 --> ⊢ (fun x => x ^ 2 * rexp (-2 * x ^ 1)) x = (fun y => y ^ (Module.finrank ℝ Space - 1) • rexp (-y) ^ 2) x
 simp [←exp_nat_mul]
lemma pro:0<∫ y,ro y:=by
 have:=iro;unfold ro at *;simp only [←exp_nat_mul] at *;/-> this : Integrable (fun y => rexp (↑2 * -‖y‖)) volume  ⊢ 0 < ∫ (y : Space), rexp (↑2 * -‖y‖) -/ exact integral_exp_pos this
def Ph (x:X):=∏i,exp (-‖x i‖)
lemma iPh:Integrable fun x=>Ph x^2:=by
 simp only [Ph,←Finset.prod_pow];/-> ⊢ Integrable (fun x => ∏ x_1, rexp (-‖x x_1‖) ^ 2) volume -/ exact Integrable.fintype_prod fun _=>iro
lemma avg (h:X→ᵇℝ) (i):∃k:X→ᵇℝ,∀x,k x=(∫ y,h (update x i y)*ro y)/∫ y,ro y:=by
 have b (x y):‖h (update x i y)*ro y‖ ≤ ‖h‖*‖ro y‖:=by rw [norm_mul];gcongr;/-> ⊢ ‖h (update x i y)‖ ≤ ‖h‖ -/ exact h.norm_coe_le_norm _
 refine ⟨.ofNormedAddCommGroup _ ((continuous_of_dominated (fun x=>Continuous.aestronglyMeasurable (by unfold ro;fun_prop)) (fun x=>.of_forall (b x)) (iro.norm.const_mul _) (.of_forall fun y=>by fun_prop)).div_const (∫ y,ro y)) ((∫ y,‖h‖*‖ro y‖)/‖∫ y,ro y‖) fun x=>?_,fun _=>rfl⟩
 --> x : X
 --> ⊢ ‖(∫ (a : Space), h (update x i a) * ro a) / ∫ (y : Space), ro y‖ ≤ (∫ (y : Space), ‖h‖ * ‖ro y‖) / ‖∫ (y : Space), ro y‖
 rw [norm_div];gcongr;/-> ⊢ ‖∫ (a : Space), h (update x i a) * ro a‖ ≤ ∫ (y : Space), ‖h‖ * ‖ro y‖ -/ exact norm_integral_le_of_norm_le (iro.norm.const_mul _) (.of_forall (b x))
def h1 (f:X→ℝ) (i:Fin 3) (x:X):=(∑k,Dv (Pi.single i (ee k)) f x^2)+(1-2/‖x i‖)*f x^2
lemma ih1 {f} (h:Te f) (i):Integrable (h1 f i):=
 ((((HI.su fun k=>(h.D (Pi.single i (ee k))).sq.i).add h.sq.i).add ((hi (h.sq.r (i.castAdd 3))).mul (-2))).to (fun x=>by
 --> ⊢ ∑ i_1, Dv (Pi.single i (ee i_1)) f x ^ 2 + f x ^ 2 + -2 * ((rr (Fin.castAdd 3 i) x)⁻¹ * f x ^ 2) = h1 f i x
 rw [h1,show rr (i.castAdd 3) x=‖x i‖ by fin_cases i <;> rfl];ring) rfl).1
lemma step {F:X→ℝ} (t:Te F) (f h k:X→ᵇℝ) (e:∀x,F x=f x*Ph x) (i) (K:∀x,k x=(∫ y,h (update x i y)*ro y)/∫ y,ro y):0 ≤ (∫ x,h1 F i x)+3/4*(∫ x,(f x-h x)^2*Ph x^2)+ -(3/4)*∫ x,(f x-k x)^2*Ph x^2:=by
 refine fib (((hi (ih1 t i)).add ((hi (bi iPh ((f-h)^2))).mul _)).add ((hi (bi iPh ((f-k)^2))).mul _)) i fun x=>?_
 --> x : Fin 3 → Space
 --> ⊢ 0 ≤ ∫ (y : Space), h1 F i (update x i y) + 3 / 4 * (((f - h) ^ 2) (update x i y) * Ph (update x i y) ^ 2) + -(3 / 4) * (((f - k) ^ 2) (update x i y) * Ph (update x i y) ^ 2)
 obtain ⟨C,hC⟩:∃C,∀y,Ph (update x i y)=exp (-‖y‖)*C:=⟨∏j,exp (-‖x (i.succAbove j)‖),fun y=>by rw [Ph,Fin.prod_univ_succAbove _ i];/-> y : Space  ⊢ rexp (-‖update x i y i‖) * ∏ i_1, rexp (-‖update x i y (i.succAbove i_1)‖) = rexp (-‖y‖) * ∏ j, rexp (-‖x (i.succAbove j)‖) -/ simp⟩
 let G:=fun y=>F (update x i y)
 have T:Te G:=⟨t.1.comp (contDiff_update _ x i),t.2.comp_isClosedEmbedding (isClosedEmbedding_update x i)⟩
 have E (y):h1 F i (update x i y)=hd G (fderiv ℝ G) y:=by
  have:fderiv ℝ G y=_:=((smd t.1 _).comp y (hasFDerivAt_update x (i:=i) y)).fderiv
  --> this : fderiv ℝ G y = fderiv ℝ F (update x i y) ∘SL ContinuousLinearMap.pi (Pi.single i (ContinuousLinearMap.id ℝ Space))
  simp only [h1,hd,this,Dv,Function.update_self,ContinuousLinearMap.comp_apply]
  --> ⊢ ∑ k, (fderiv ℝ F (update x i y)) (Pi.single i (ee k)) ^ 2 + (1 - 2 / ‖y‖) * F (update x i y) ^ 2 = ∑ x_1, (fderiv ℝ F (update x i y)) ((ContinuousLinearMap.pi (Pi.single i (ContinuousLinearMap.id ℝ Space))) (ee x_1)) ^ 2 + (1 - 2 / ‖y‖) * G y ^ 2
  congr! 4
  --> a✝ : x✝ ∈ Finset.univ
  --> ⊢ Pi.single i (ee x✝) = (ContinuousLinearMap.pi (Pi.single i (ContinuousLinearMap.id ℝ Space))) (ee x✝)
  ext1 j;/-> j : Fin 3  ⊢ Pi.single i (ee x✝) j = (ContinuousLinearMap.pi (Pi.single i (ContinuousLinearMap.id ℝ Space))) (ee x✝) j -/ by_cases z:j=i <;> simp [z]
 have J:Integrable fun y:Space=>‖y‖⁻¹*G y^2:=(locallyIntegrable_of_norm_le_rpow (μ:=volume) (f:=fun y:Space=>‖y‖⁻¹) (C:=1) (α:=1) (by simp) (by simp) (.of_forall (by simp [rpow_neg_one])) (Measurable.aestronglyMeasurable (by fun_prop))).integrable_smul_right_of_hasCompactSupport T.sq.1.continuous T.sq.2
 have I:Integrable (hd G (fderiv ℝ G)):=((((HI.su fun k=>(T.D (ee k)).sq.i).add T.sq.i).add ((hi J).mul (-2))).to (fun x=>by unfold hd Dv;ring) rfl).1
 obtain ⟨c,H⟩:=hyd (smd T.1) (T.1.continuous_fderiv (by simp)) T.2
 --> c : ℝ;  H : 0 ≤ ∫ (x : Space), hd G (fderiv ℝ G) x + -(3 / 4) * (G x - c * rexp (-‖x‖)) ^ 2
 have B (b:X→ᵇℝ):HI volume (fun y=>b (update x i y)*ro y) (∫ y,b (update x i y)*ro y):=hi (bi iro (b.compContinuous ⟨update x i,by fun_prop⟩))
 have U:Integrable fun y=>(G y-c*exp (-‖y‖))^2:=((B ((C•f-.const _ c)^2)).to (fun y=>by simp [G,e,hC,ro];ring) rfl).1
 obtain ⟨m,M⟩:∃m,(∫ y,f (update x i y)*ro y)=m*∫ y,ro y:=⟨_,(div_mul_cancel₀ _ pro.ne').symm⟩
 have N:=(eq_div_iff pro.ne').1 (K x)
 --> N : k x * ∫ (y : Space), ro y = ∫ (y : Space), h (update x i y) * ro y
 have R:=((hi I).add ((B ((f-h)^2)).mul (3/4*C^2))).add ((B ((f-k)^2)).mul (-(3/4)*C^2))
 --> R : HI volume (fun x_1 => hd G (fderiv ℝ G) x_1 + 3 / 4 * C ^ 2 * (((f - h) ^ 2) (update x i x_1) * ro x_1) + -(3 / 4) * C ^ 2 * (((f - k) ^ 2) (update x i x_1) * ro x_1)) (((∫ (x : Space), hd G (fderiv ℝ G) x) + 3 / 4 * C ^ 2 * ∫ (y : Space), ((f - h) ^ 2) (update x i y) * ro y) + -(3 / 4) * C ^ 2 * ∫ (y : Space), ((f - k) ^ 2) (update x i y) * ro y)
 have Z (y):k (update x i y)=k x:=by simp [K]
 have L:=(((hi (I.fun_add (U.const_mul (-(3/4))))).add (((B f).add ((hi iro).mul (-m))).mul (3/2*C*(C*m-c)))).add (((B h).add ((hi iro).mul (-k x))).mul (-3/2*C^2*(m-k x)))).le R fun y=>by
  --> y : Space
  --> ⊢ hd G (fderiv ℝ G) y + -(3 / 4) * (G y - c * rexp (-‖y‖)) ^ 2 + 3 / 2 * C * (C * m - c) * (f (update x i y) * ro y + -m * ro y) + -3 / 2 * C ^ 2 * (m - k x) * (h (update x i y) * ro y + -k x * ro y) ≤ hd G (fderiv ℝ G) y + 3 / 4 * C ^ 2 * (((f - h) ^ 2) (update x i y) * ro y) + -(3 / 4) * C ^ 2 * (((f - k) ^ 2) (update x i y) * ro y)
  generalize hd G (fderiv ℝ G) y=w
  --> w : ℝ  ⊢ w + … + … + … ≤ w + … + …
  simp [G,e,hC,ro,Z]
  --> ⊢ w + -(3 / 4 * (f (update x i y) * (rexp (-‖y‖) * C) - c * rexp (-‖y‖)) ^ 2) + 3 / 2 * C * (C * m - c) * (f (update x i y) * rexp (-‖y‖) ^ 2 + -(m * rexp (-‖y‖) ^ 2)) + -3 / 2 * C ^ 2 * (m - k x) * (h (update x i y) * rexp (-‖y‖) ^ 2 + -(k x * rexp (-‖y‖) ^ 2)) + 3 / 4 * C ^ 2 * ((f (update x i y) - k x) ^ 2 * rexp (-‖y‖) ^ 2) ≤ w + 3 / 4 * C ^ 2 * ((f (update x i y) - h (update x i y)) ^ 2 * rexp (-‖y‖) ^ 2)
  linarith [sq_nonneg (exp (-‖y‖)*(C*m-c)),sq_nonneg (exp (-‖y‖)*C*(f (update x i y)-h (update x i y)-m+k x))]
 refine le_trans ?_ (L.trans_eq (R.to (fun y=>by simp only [E,hC,ro];ring) rfl).2.symm)
 --> ⊢ 0 ≤ (∫ (x : Space), hd G (fderiv ℝ G) x + -(3 / 4) * (G x - c * rexp (-‖x‖)) ^ 2) + 3 / 2 * C * (C * m - c) * ((∫ (y : Space), f (update x i y) * ro y) + -m * ∫ (x : Space), ro x) + -3 / 2 * C ^ 2 * (m - k x) * ((∫ (y : Space), h (update x i y) * ro y) + -k x * ∫ (x : Space), ro x)
 rw [M,←N];/-> ⊢ 0 ≤ … + 3 / 2 * C * (C * m - c) * ((m * ∫ (y : Space), ro y) + -m * ∫ (x : Space), ro x) + -3 / 2 * C ^ 2 * (m - k x) * ((k x * ∫ (y : Space), ro y) + -k x * ∫ (x : Space), ro x) -/ linarith
def ch (a:Fin 6):=Numerics.ch a
def VV (x:X):=∑a,ch a*(rr a x)⁻¹
def dir (p:Fin 4×Fin 3):X:=![Pi.single 0 (ee p.2),Pi.single 1 (ee p.2),Pi.single 2 (ee p.2),fun _=>ee p.2] p.1
def wt (p:Fin 4×Fin 3):ℝ:=![1/2,1/2,1/2,kk/2] p.1
def bd (s:ℝ) (f g:X→ℝ) (x:X):=(∑p,wt p*(Dv (dir p) f x*Dv (dir p) g x))+VV x*f x*g x+ -s*(f x*g x)
def QQ (s f g):=∫ x,bd s f g x
lemma gap {F:X→ℝ} (t:Te F) (I:Integrable (bd (-9/8) F F)) (o:∫ x,F x*Ph x=0):0 ≤ QQ (-9/8) F F:=by
 obtain ⟨f,e⟩:=t.b (g:=Ph) (by unfold Ph;fun_prop) (fun x=>by unfold Ph;/-> x : X  ⊢ 0 < ∏ i, rexp (-‖x i‖) -/ positivity)
 --> f : X →ᵇ ℝ;  e : ∀ (x : X), F x = f x * Ph x
 obtain ⟨a,A⟩:=avg f 0;obtain ⟨b,B⟩:=avg a 1;obtain ⟨c,C⟩:=avg b 2
 --> a : X →ᵇ ℝ;  A : ∀ (x : X), a x = (∫ (y : Space), f (update x 0 y) * ro y) / ∫ (y : Space), ro y
 --> b : X →ᵇ ℝ;  B : ∀ (x : X), b x = (∫ (y : Space), a (update x 1 y) * ro y) / ∫ (y : Space), ro y
 --> c : X →ᵇ ℝ;  C : ∀ (x : X), c x = (∫ (y : Space), b (update x 2 y) * ro y) / ∫ (y : Space), ro y
 have z (x):c x=c 0:=by
  have (x:X) (u v w):update (update (update x 2 u) 1 v) 0 w=![w,v,u]:=by ext1 i;/-> i : Fin 3  ⊢ update (update (update x 2 u) 1 v) 0 w i = ![w, v, u] i -/ fin_cases i <;> simp
  simp only [C,B,A,this]
 have p:=step t f f a e 0 A;have q:=step t f a b e 1 B;have r:=step t f b c e 2 C
 --> p : 0 ≤ ((∫ (x : X), h1 F 0 x) + 3 / 4 * ∫ (x : X), (f x - f x) ^ 2 * Ph x ^ 2) + -(3 / 4) * ∫ (x : X), (f x - a x) ^ 2 * Ph x ^ 2
 --> q : 0 ≤ ((∫ (x : X), h1 F 1 x) + 3 / 4 * ∫ (x : X), (f x - a x) ^ 2 * Ph x ^ 2) + -(3 / 4) * ∫ (x : X), (f x - b x) ^ 2 * Ph x ^ 2
 --> r : 0 ≤ ((∫ (x : X), h1 F 2 x) + 3 / 4 * ∫ (x : X), (f x - b x) ^ 2 * Ph x ^ 2) + -(3 / 4) * ∫ (x : X), (f x - c x) ^ 2 * Ph x ^ 2
 have O:HI volume (fun x=>F x*Ph x) 0:=⟨(bi iPh f).congr (.of_forall fun x=>by simp only [e];ring),o⟩
 have u:=(t.sq.i.add (O.mul (-2*c 0))).le (hi (f:=fun x=>(f x-c x)^2*Ph x^2) (bi iPh ((f-c)^2))) fun x=>by
  --> x : X  ⊢ F x ^ 2 + -2 * c 0 * (F x * Ph x) ≤ (f x - c x) ^ 2 * Ph x ^ 2
  rw [e,z x];/-> ⊢ (f x * Ph x) ^ 2 + -2 * c 0 * (f x * Ph x * Ph x) ≤ (f x - c 0) ^ 2 * Ph x ^ 2 -/ linarith [sq_nonneg (c 0*Ph x)]
 --> u : ∫ (x : X), F x ^ 2 ∂volume + -2 * c 0 * 0 ≤ ∫ (x : X), (f x - c x) ^ 2 * Ph x ^ 2 ∂volume
 have v:=((HI.su fun i=>hi (ih1 t i)).add (t.sq.i.mul (-3/4))).le ((hi I).mul 2) fun x=>by
  --> x : X  ⊢ ∑ i, h1 F i x + -3 / 4 * F x ^ 2 ≤ 2 * bd (-9 / 8) F F x
  have k:0 ≤ kk:=by unfold kk;/-> ⊢ 0 ≤ 966.1 / 36434 -/ positivity
  have:0 ≤ kk*(∑k,Dv (fun _=>ee k) F x^2)+(‖x 0-x 1‖⁻¹+‖x 0-x 2‖⁻¹+‖x 1-x 2‖⁻¹)/5*F x^2:=by positivity
  --> this : 0 ≤ kk * ∑ k, Dv (fun x => ee k) F x ^ 2 + (‖x 0 - x 1‖⁻¹ + ‖x 0 - x 2‖⁻¹ + ‖x 1 - x 2‖⁻¹) / 5 * F x ^ 2
  simp [h1,bd,VV,Fintype.sum_prod_type,Fin.sum_univ_three,Fin.sum_univ_four,Fin.sum_univ_six,wt,dir,ch,Numerics.ch,rr,rv,div_eq_mul_inv] at this ⊢
  --> this : 0 ≤ kk * (Dv (fun x => ee 0) F x ^ 2 + Dv (fun x => ee 1) F x ^ 2 + Dv (fun x => ee 2) F x ^ 2) + … * 5⁻¹ * F x ^ 2
  --> ⊢ (long)
  linarith
 --> v : (∑ i, ∫ (x : X), h1 F i x) + -3 / 4 * ∫ (x : X), F x ^ 2 ∂volume ≤ 2 * ∫ (x : X), bd (-9 / 8) F F x
 simp only [Fin.sum_univ_three] at v;simp at p;unfold QQ;/-> v : (((∫ (x : X), h1 F 0 x) + ∫ (x : X), h1 F 1 x) + ∫ (x : X), h1 F 2 x) + -3 / 4 * ∫ (x : X), F x ^ 2 ∂volume ≤ 2 * ∫ (x : X), bd (-9 / 8) F F x;  p : 3 / 4 * ∫ (x : X), (f x - a x) ^ 2 * Ph x ^ 2 ≤ ∫ (x : X), h1 F 0 x  ⊢ 0 ≤ ∫ (x : X), bd (-9 / 8) F F x -/ linarith
abbrev L2 (f:X→ℝ):=MemLp f 2 volume
lemma ml {f g} (a:L2 f) (b:L2 g):HI volume (fun x=>f x*g x) (∫ x,f x*g x):=hi (a.integrable_mul b)
structure Ad (f:X→ℝ):Prop where
 s:Sm f
 l:L2 f
 d:∀v,L2 (Dv v f)
 v:L2 fun x=>VV x*f x
lemma l2 {f:X→ℝ} (m:Measurable f) (i:Integrable fun x=>f x^2):L2 f:=(memLp_two_iff_integrable_sq m.aestronglyMeasurable).2 i
lemma l2v {f:X→ℝ} (h:∀a,L2 fun x=>(rr a x)⁻¹*f x):L2 fun x=>VV x*f x:=by
 simp only [VV,Finset.sum_mul,mul_assoc];/-> ⊢ L2 fun x => ∑ x_1, ch x_1 * ((rr x_1 x)⁻¹ * f x) -/ exact memLp_finset_sum _ fun a _=>(h a).const_mul _
lemma Good.dg {A} (h:Good A) (a):DD A*hh A a a<dd A a*dd A a:=by have:=h.2.1 a;rw [h0,mul_zero];/-> this : 0 < dd A a  ⊢ 0 < dd A a * dd A a -/ positivity
lemma Te.l {f} (h:Te f):L2 f:=h.1.continuous.memLp_of_hasCompactSupport h.2
lemma Te.a {f} (h:Te f):Ad f:=⟨h.1,h.l,fun v=>(h.D v).l,l2v fun a=>l2 (by have:=h.1.continuous;fun_prop) ((h.sq.w (cgg _) (gp _) (G11 good1 a a (good1.dg a).le).1).congr (.of_forall fun x=>by ring))⟩
lemma ibd {f g} (a:Ad f) (b:Ad g) (s):HI volume (bd s f g) ((∑p,wt p*∫ x,Dv (dir p) f x*Dv (dir p) g x)+(∫ x,VV x*f x*g x)+ -s*∫ x,f x*g x):=
 ((HI.su fun p=>(ml (a.d _) (b.d _)).mul _).add (ml a.v b.l)).add ((ml a.l b.l).mul _)
lemma iq {f g} (a:Ad f) (b:Ad g) (s):HI volume (bd s f g) (QQ s f g):=hi (ibd a b s).1
def Dom (F:ℕ→X→ℝ) (f:X→ℝ):=(∀n,AEStronglyMeasurable (F n))∧(∃b,L2 b∧∀n x,‖F n x‖ ≤ b x)∧∀x,Tendsto (F · x) atTop (𝓝 (f x))
lemma Dom.add {F G f g} (a:Dom F f) (b:Dom G g):Dom (fun n x=>F n x+G n x) fun x=>f x+g x:=by
 obtain ⟨m,⟨u,i,p⟩,l⟩:=a;obtain ⟨n,⟨v,j,q⟩,k⟩:=b
 --> m : ∀ (n : ℕ), AEStronglyMeasurable (F n) volume
 --> l : ∀ (x : X), Tendsto (fun x_1 => F x_1 x) atTop (𝓝 (f x));  u : X → ℝ;  i : L2 u
 --> p : ∀ (n : ℕ) (x : X), ‖F n x‖ ≤ u x;  n : ∀ (n : ℕ), AEStronglyMeasurable (G n) volume
 --> k : ∀ (x : X), Tendsto (fun x_1 => G x_1 x) atTop (𝓝 (g x));  v : X → ℝ;  j : L2 v
 --> q : ∀ (n : ℕ) (x : X), ‖G n x‖ ≤ v x
 exact ⟨fun t=>(m t).add (n t),⟨_,i.add j,fun t x=>norm_add_le_of_le (p t x) (q t x)⟩,fun x=>(l x).add (k x)⟩
lemma Dom.mul {F G f g} (a:Dom F f) (b:Dom G g):Tendsto (fun n=>∫ x,F n x*G n x) atTop (𝓝 (∫ x,f x*g x)):=by
 obtain ⟨m,⟨u,i,p⟩,l⟩:=a;obtain ⟨n,⟨v,j,q⟩,k⟩:=b
 --> m : ∀ (n : ℕ), AEStronglyMeasurable (F n) volume
 --> l : ∀ (x : X), Tendsto (fun x_1 => F x_1 x) atTop (𝓝 (f x));  u : X → ℝ;  i : L2 u
 --> p : ∀ (n : ℕ) (x : X), ‖F n x‖ ≤ u x;  n : ∀ (n : ℕ), AEStronglyMeasurable (G n) volume
 --> k : ∀ (x : X), Tendsto (fun x_1 => G x_1 x) atTop (𝓝 (g x));  v : X → ℝ;  j : L2 v
 --> q : ∀ (n : ℕ) (x : X), ‖G n x‖ ≤ v x
 exact tendsto_integral_of_dominated_convergence _ (fun t=>(m t).mul (n t)) (ml i j).1 (fun t=>.of_forall fun x=>norm_mul_le_of_le (p t x) (q t x)) (.of_forall fun x=>(l x).mul (k x))
def ep (n:ℕ):ℝ:=1/(n+1)
lemma epp (n):0<ep n:=by unfold ep;positivity
lemma epl:Tendsto ep atTop (𝓝 0):=tendsto_one_div_add_atTop_nhds_zero_nat
lemma dom {c f:X→ℝ} (t:Te c) (l:L2 f) (k:ℕ):Dom (fun n x=>ep n^k*c (ep n•x)*f x) fun x=>0^k*c 0*f x:=by
 have C:=t.1.continuous
 --> C : Continuous c
 obtain ⟨b,B⟩:=C.bounded_above_of_compact_support t.2
 --> b : ℝ;  B : ∀ (x : X), ‖c x‖ ≤ b
 refine ⟨fun n=>.mul (Continuous.aestronglyMeasurable (by fun_prop)) l.1,⟨_,l.norm.const_mul (1*b),fun n x=>norm_mul_le_of_le (norm_mul_le_of_le ?_ (B _)) le_rfl⟩,fun x=>((epl.pow k).mul ((C.tendsto 0).comp (by simpa using epl.smul_const x))).mul_const _⟩
 --> n : ℕ;  x : X  ⊢ ‖ep n ^ k‖ ≤ 1
 rw [norm_pow,norm_of_nonneg (epp n).le];/-> ⊢ ep n ^ k ≤ 1 -/ exact pow_le_one₀ (epp n).le (div_le_one_of_le₀ (by simp) (by positivity))
lemma Te.sc {Y:Type} [NormedAddCommGroup Y] [NormedSpace ℝ Y] {c:Y→ℝ} (t:Te c) (n):Te (fun x=>c (ep n•x))∧∀v x,Dv v (fun x=>c (ep n•x)) x=ep n*Dv v c (ep n•x):=
 ⟨⟨t.1.comp (contDiff_const_smul _),t.2.comp_smul (epp n).ne'⟩,fun v x=>by simp [Dv,fderiv_comp_smul]⟩
def Sy (f:X→ℝ):=∀p x,f (x∘PS p)=f x
lemma cutoff:∃C:ℕ→(X→ℝ)→X→ℝ,(∀n f,Ad f→Te (C n f))∧(∀n f,Sy f→Sy (C n f))∧∀s f g,Ad f→Ad g→Tendsto (fun n=>QQ s (C n f) (C n g)) atTop (𝓝 (QQ s f g)):=by
 obtain ⟨c,t,z,Y⟩:∃c:X→ℝ,Te c∧c 0=1∧Sy c:=by
  let b:ContDiffBump (0:X):=default
  refine ⟨fun x=>∏p,b (x∘PS p),⟨contDiff_prod fun p _=>b.contDiff.comp (contDiff_pi.2 fun i=>contDiff_apply ℝ Space _),b.hasCompactSupport.mono fun x h k=>h (Finset.prod_eq_zero (Finset.mem_univ 0) (by rw [show PS 0=id by decide];exact k))⟩,Finset.prod_eq_one fun p _=>b.one_of_mem_closedBall (Metric.mem_closedBall_self b.rIn_pos.le),fun p x=>?_⟩
  --> p : Fin 6;  x : Fin 3 → Space
  --> ⊢ (fun x => ∏ p, ↑b (x ∘ PS p)) (x ∘ PS p) = (fun x => ∏ p, ↑b (x ∘ PS p)) x
  exact Fintype.prod_bijective _ (mb p) _ _ fun q=>by rw [mc];/-> q : Fin 6  ⊢ ↑b ((x ∘ PS p) ∘ PS q) = ↑b (x ∘ PS p ∘ PS q) -/ rfl
 have T (n f) (a:Ad f):Te fun x=>c (ep n•x)*f x:=⟨(t.sc n).1.1.mul a.s,(t.sc n).1.2.mul_right⟩
 refine ⟨_,T,fun n f h p x=>congrArg₂ (·*·) (Y p (ep n•x)) (h p x),fun s f g a b=>?_⟩
 --> s : ℝ;  f g : X → ℝ;  a : Ad f;  b : Ad g
 --> ⊢ Tendsto (fun n => QQ s (fun x => c (ep n • x) * f x) fun x => c (ep n • x) * g x) atTop (𝓝 (QQ s f g))
 have U {f} (l:L2 f):Dom (fun n x=>c (ep n•x)*f x) f:=by simpa [z] using dom t l 0
 have W {f} (a:Ad f) (v):Dom (fun n=>Dv v fun x=>c (ep n•x)*f x) (Dv v f):=by
  convert (U (a.d v)).add (dom (t.D v) a.l 1) using 1
  --> ⊢ … = fun n x => c (ep n • x) * Dv v f x + ep n ^ 1 * Dv v c (ep n • x) * f x
  · ext n x;rw [pow_one,←(t.sc n).2,Dv,((smd (t.sc n).1.1 x).fun_mul (smd a.s x)).fderiv];/-> n : ℕ;  x : X  ⊢ (c (ep n • x) • fderiv ℝ f x + f x • fderiv ℝ (fun x => c (ep n • x)) x) v = c (ep n • x) * Dv v f x + Dv v (fun x => c (ep n • x)) x * f x -/ simp [Dv,mul_comm]
  --> ⊢ Dv v f = fun x => Dv v f x + 0 ^ 1 * Dv v c 0 * f x
  · simp
 simp only [QQ,(ibd a b s).2,fun n=>(ibd (T n f a).a (T n g b).a s).2]
 --> ⊢ Tendsto (fun n => ((∑ p, wt p * ∫ (x : X), Dv (dir p) (fun x => c (ep n • x) * f x) x * Dv (dir p) (fun x => c (ep n • x) * g x) x) + ∫ (x : X), VV x * (c (ep n • x) * f x) * (c (ep n • x) * g x)) + -s * ∫ (x : X), c (ep n • x) * f x * (c (ep n • x) * g x)) atTop (𝓝 (((∑ p, wt p * ∫ (x : X), Dv (dir p) f x * Dv (dir p) g x) + ∫ (x : X), VV x * f x * g x) + -s * ∫ (x : X), f x * g x))
 refine ((tendsto_finset_sum _ fun p _=>((W a _).mul (W b _)).const_mul _).add ?_).add (((U a.l).mul (U b.l)).const_mul _)
 --> ⊢ Tendsto (fun n => …) atTop (𝓝 (∫ (x : X), VV x * f x * g x))
 exact ((U a.v).mul (U b.l)).congr fun n=>by congr 1;ext x;/-> n : ℕ;  x : X  ⊢ c (ep n • x) * (VV x * f x) * (c (ep n • x) * g x) = VV x * (c (ep n • x) * f x) * (c (ep n • x) * g x) -/ ring
lemma rcs {f g} (a:Te f) (b:Te g) (n:QQ (-9/8) f f<0):QQ (-9/8) f f*QQ (-9/8) g g ≤ QQ (-9/8) f g^2:=by
 have I {f:X→ℝ} (a:Te f):Integrable fun x=>f x*Ph x:=(a.1.continuous.mul (by unfold Ph;fun_prop)).integrable_of_hasCompactSupport a.2.mul_right
 have z:∫ x,f x*Ph x≠0:=fun e=>n.not_ge (gap a (iq a.a a.a _).1 e)
 obtain ⟨t,e⟩:∃t,t*(∫ x,f x*Ph x)= -∫ x,g x*Ph x:=⟨_,div_mul_cancel₀ _ z⟩
 have T:Te fun x=>t*f x+g x:=⟨(contDiff_const.mul a.1).add b.1,HasCompactSupport.add a.2.mul_left b.2⟩
 have G:=gap T (iq T.a T.a _).1 ((((hi (I a)).mul t).add (hi (I b))).to (fun x=>by ring) (by linarith)).2
 --> G : 0 ≤ QQ (-9 / 8) (fun x => t * f x + g x) fun x => t * f x + g x
 have D (v x):Dv v (fun x=>t*f x+g x) x=t*Dv v f x+Dv v g x:=by rw [Dv,(((smd a.1 x).const_mul t).fun_add (smd b.1 x)).fderiv];/-> ⊢ (t • fderiv ℝ f x + fderiv ℝ g x) v = t * Dv v f x + Dv v g x -/ rfl
 have:=(iq T.a T.a (-9/8)).le ((((iq a.a a.a (-9/8)).mul (t^2)).add ((iq a.a b.a (-9/8)).mul (2*t))).add (iq b.a b.a (-9/8))) fun x=>by
  --> x : X
  --> ⊢ bd (-9 / 8) (fun x => t * f x + g x) (fun x => t * f x + g x) x ≤ t ^ 2 * bd (-9 / 8) f f x + 2 * t * bd (-9 / 8) f g x + bd (-9 / 8) g g x
  simp only [bd,D,Fintype.sum_prod_type,Fin.sum_univ_three,Fin.sum_univ_four];apply le_of_eq;ring
 --> this : (QQ (-9 / 8) (fun x => t * f x + g x) fun x => t * f x + g x) ≤ t ^ 2 * QQ (-9 / 8) f f + 2 * t * QQ (-9 / 8) f g + QQ (-9 / 8) g g
 nlinarith [sq_nonneg (t*QQ (-9/8) f f+QQ (-9/8) f g),G.trans this]
lemma qs {f} (a:Ad f) (s t):QQ s f f=QQ t f f+(t-s)*∫ x,f x^2:=by simp only [QQ,(ibd a a _).2,sq];/-> ⊢ ((∑ p, wt p * ∫ (x : X), Dv (dir p) f x * Dv (dir p) f x) + ∫ (x : X), VV x * f x * f x) + -s * ∫ (x : X), f x * f x = (((∑ p, wt p * ∫ (x : X), Dv (dir p) f x * Dv (dir p) f x) + ∫ (x : X), VV x * f x * f x) + -t * ∫ (x : X), f x * f x) + (t - s) * ∫ (x : X), f x * f x -/ ring
lemma temple {f r m u} (a:Ad f) (l:L2 r) (w:∀g,Ad g→∀s,QQ s f g=∫ x,(r x-s*f x)*g x) (hm:m< -9/8) (hu:u< -9/8) (U:QQ u f f<0) (H:(∫ x,(r x-m*f x)*(r x-m*f x)-(m+9/8)^2*(f x*f x))<0) {g} (t:Te g):0 ≤ QQ (2*m+9/8) g g:=by
 have n:QQ (-9/8) f f<0:=by rw [qs a _ u];/-> ⊢ QQ u f f + (u - -9 / 8) * ∫ (x : X), f x ^ 2 < 0 -/ nlinarith [show 0 ≤ ∫ x,f x^2 by positivity]
 obtain ⟨C,T,_,L⟩:=cutoff
 --> C : ℕ → (X → ℝ) → X → ℝ;  T : ∀ (n : ℕ) (f : X → ℝ), Ad f → Te (C n f)
 --> left✝ : ∀ (n : ℕ) (f : X → ℝ), Sy f → Sy (C n f)
 --> L : ∀ (s : ℝ) (f g : X → ℝ), Ad f → Ad g → Tendsto (fun n => QQ s (C n f) (C n g)) atTop (𝓝 (QQ s f g))
 have b:=t.a
 --> b : Ad g
 have R:=le_of_tendsto_of_tendsto ((L (-9/8) f f a a).mul (L (-9/8) g g b b)) ((L (-9/8) f g a b).pow 2) (((L _ f f a a).eventually (gt_mem_nhds n)).mono fun k h=>rcs (T k f a) (T k g b) h)
 --> R : QQ (-9 / 8) f f * QQ (-9 / 8) g g ≤ QQ (-9 / 8) f g ^ 2
 have M (s):L2 fun x=>r x-s*f x:=l.sub (a.l.const_mul s)
 have I {g} (b:Ad g):=(ml (M (-9/8)) b.l).to (fun _=>rfl) (w g b _).symm
 --> I : ∀ {g : X → ℝ}, Ad g → HI volume (fun x => (r x - -9 / 8 * f x) * g x) (QQ (-9 / 8) f g)
 obtain ⟨k,e⟩:∃k,QQ (-9/8) f g=k*QQ (-9/8) f f:=⟨_,(div_mul_cancel₀ _ n.ne).symm⟩
 have P:=(((((hi ((ml (M m) (M m)).1.sub ((ml a.l a.l).1.const_mul ((m+9/8)^2)))).mul (k^2)).add ((I a).mul (k^2*(2*m+9/4)))).add ((I b).mul (-2*k*(2*m+9/4)))).add (t.sq.i.mul ((2*m+9/4)^2))).pos fun x=>by
  --> x : X
  --> ⊢ 0 ≤ k ^ 2 * ((fun x => (r x - m * f x) * (r x - m * f x)) - fun x => (m + 9 / 8) ^ 2 * (f x * f x)) x + k ^ 2 * (2 * m + 9 / 4) * ((r x - -9 / 8 * f x) * f x) + -2 * k * (2 * m + 9 / 4) * ((r x - -9 / 8 * f x) * g x) + (2 * m + 9 / 4) ^ 2 * g x ^ 2
  simp only [Pi.sub_apply];/-> ⊢ 0 ≤ k ^ 2 * ((r x - m * f x) * (r x - m * f x) - (m + 9 / 8) ^ 2 * (f x * f x)) + … + … + (2 * m + 9 / 4) ^ 2 * g x ^ 2 -/ linarith [sq_nonneg (k*(r x+9/8*f x)-(2*m+9/4)*g x)]
 --> P : 0 ≤ (k ^ 2 * ∫ (x : X), ((fun x => (r x - m * f x) * (r x - m * f x)) - fun x => (m + 9 / 8) ^ 2 * (f x * f x)) x) + k ^ 2 * (2 * m + 9 / 4) * QQ (-9 / 8) f f + -2 * k * (2 * m + 9 / 4) * QQ (-9 / 8) f g + (2 * m + 9 / 4) ^ 2 * ∫ (x : X), g x ^ 2 ∂volume
 simp only [Pi.sub_apply] at P
 --> P : 0 ≤ (k ^ 2 * ∫ (x : X), (r x - m * f x) * (r x - m * f x) - (m + 9 / 8) ^ 2 * (f x * f x)) + … + … + …
 rw [e] at R P;rw [qs b _ (-9/8)]
 --> R : QQ (-9 / 8) f f * QQ (-9 / 8) g g ≤ (k * QQ (-9 / 8) f f) ^ 2
 --> P : 0 ≤ … + -2 * k * (2 * m + 9 / 4) * (k * QQ (-9 / 8) f f) + …
 --> ⊢ 0 ≤ QQ (-9 / 8) g g + (-9 / 8 - (2 * m + 9 / 8)) * ∫ (x : X), g x ^ 2
 have S:k^2*QQ (-9/8) f f ≤ QQ (-9/8) g g:=by by_contra z;/-> z : ¬k ^ 2 * QQ (-9 / 8) f f ≤ QQ (-9 / 8) g g  ⊢ False -/ nlinarith
 have:=mul_nonpos_of_nonneg_of_nonpos (sq_nonneg k) H.le
 --> this : k ^ 2 * ∫ (x : X), (r x - m * f x) * (r x - m * f x) - (m + 9 / 8) ^ 2 * (f x * f x) ≤ 0
 have:0 ≤ k^2*QQ (-9/8) f f-(2*m+9/4)*∫ x,g x^2:=by
  by_contra z;/-> z : ¬0 ≤ k ^ 2 * QQ (-9 / 8) f f - (2 * m + 9 / 4) * ∫ (x : X), g x ^ 2  ⊢ False -/ linarith [mul_neg_of_neg_of_pos (not_le.1 z) (sub_pos.2 hm)]
 linarith
abbrev W:=Fin 4→Space
def LL:(Space×X)≃L[ℝ]W:=LinearEquiv.toContinuousLinearEquiv {
 toFun:=fun p i=>p.1-(1/393323:ℝ)•(p.2 0+p.2 1+p.2 2)+(1/9661:ℝ)•![p.2 0,p.2 1,p.2 2,0] i
 invFun:=fun x=>((9661/393323:ℝ)•(x 0+x 1+x 2)+(364340/393323:ℝ)•x 3,fun i=>(9661:ℝ)•(![x 0,x 1,x 2] i-x 3))
 map_add':=fun p q=>by ext i k;/-> i : Fin 4;  k : Fin 3  ⊢ ((p + q).1 - (1 / 393323) • ((p + q).2 0 + (p + q).2 1 + (p + q).2 2) + (1 / 9661) • ![(p + q).2 0, (p + q).2 1, (p + q).2 2, 0] i).ofLp k = (((fun i => p.1 - (1 / 393323) • (p.2 0 + p.2 1 + p.2 2) + (1 / 9661) • ![p.2 0, p.2 1, p.2 2, 0] i) + fun i => q.1 - (1 / 393323) • (q.2 0 + q.2 1 + q.2 2) + (1 / 9661) • ![q.2 0, q.2 1, q.2 2, 0] i) i).ofLp k -/ fin_cases i <;> simp <;> ring
 map_smul':=fun p q=>by ext i k;/-> i : Fin 4;  k : Fin 3  ⊢ ((p • q).1 - (1 / 393323) • ((p • q).2 0 + (p • q).2 1 + (p • q).2 2) + (1 / 9661) • ![(p • q).2 0, (p • q).2 1, (p • q).2 2, 0] i).ofLp k = (((RingHom.id ℝ) p • fun i => q.1 - (1 / 393323) • (q.2 0 + q.2 1 + q.2 2) + (1 / 9661) • ![q.2 0, q.2 1, q.2 2, 0] i) i).ofLp k -/ fin_cases i <;> simp <;> ring
 left_inv:=fun p=>Prod.ext (by ext k;simp;ring) (by ext i k;/-> i k : Fin 3  ⊢ (((fun x => ((9661 / 393323) • (x 0 + x 1 + x 2) + (364340 / 393323) • x 3, fun i => 9661 • (![x 0, x 1, x 2] i - x 3))) ((fun p i => p.1 - (1 / 393323) • (p.2 0 + p.2 1 + p.2 2) + (1 / 9661) • ![p.2 0, p.2 1, p.2 2, 0] i) p)).2 i).ofLp k = (p.2 i).ofLp k -/ fin_cases i <;> simp <;> ring)
 right_inv:=fun p=>by ext i k;fin_cases i <;> simp <;> ring }
lemma LLe (p i):LL p i=p.1-(1/393323:ℝ)•(p.2 0+p.2 1+p.2 2)+(1/9661:ℝ)•![p.2 0,p.2 1,p.2 2,0] i:=rfl
instance:(volume:Measure (Space×X)).IsAddHaarMeasure:=Measure.prod.instIsAddHaarMeasure _ _
lemma jac:∃c:ℝ,0<c∧∀F:W→ℝ,∫ x,F x=c*∫ p,F (LL p):=by
 refine ⟨Measure.addHaarScalarFactor (volume:Measure W) (volume.map LL),NNReal.coe_pos.2 (Measure.addHaarScalarFactor_pos_of_isAddHaarMeasure _ _),fun F=>?_⟩
 --> F : W → ℝ
 --> ⊢ ∫ (x : W), F x = ↑(volume.addHaarScalarFactor (Measure.map (⇑LL) volume)) * ∫ (p : Space × X), F (LL p)
 conv_lhs=>rw [Measure.isAddLeftInvariant_eq_smul (volume:Measure W) (volume.map LL)]
 --> ⊢ ∫ (x : W), F x ∂volume.addHaarScalarFactor (Measure.map (⇑LL) volume) • Measure.map (⇑LL) volume = …
 rw [integral_smul_nnreal_measure,NNReal.smul_def,smul_eq_mul];congr 1
 --> ⊢ ∫ (x : W), F x ∂Measure.map (⇑LL) volume = ∫ (p : Space × X), F (LL p)
 exact LL.toHomeomorph.measurableEmbedding.integral_map F
lemma pot (p):particles.potential (LL p)=96610*VV p.2:=by
 have I (i:Fin 4):Finset.Iio i=Finset.univ.filter (· < i):=by ext;/-> ⊢ a✝ ∈ Finset.Iio i ↔ a✝ ∈ {x | x < i} -/ simp
 simp only [particles,moving,LLe,add_sub_add_left_eq_sub,←smul_sub,norm_smul,I,Finset.sum_filter,Fin.sum_univ_four]
 simp [nuclearRepulsion,VV,Fin.sum_univ_six,ch,Numerics.ch,rr,rv,norm_sub_rev];/-> ⊢ ‖p.2 0 - p.2 1‖⁻¹ * 9661 + (‖p.2 0 - p.2 2‖⁻¹ * 9661 + ‖p.2 1 - p.2 2‖⁻¹ * 9661) + (-10 / (9661⁻¹ * ‖p.2 0‖) + -10 / (9661⁻¹ * ‖p.2 1‖) + -10 / (9661⁻¹ * ‖p.2 2‖)) = 96610 * (-‖p.2 0‖⁻¹ + -‖p.2 1‖⁻¹ + -‖p.2 2‖⁻¹ + 0.1 * ‖p.2 0 - p.2 1‖⁻¹ + 0.1 * ‖p.2 0 - p.2 2‖⁻¹ + 0.1 * ‖p.2 1 - p.2 2‖⁻¹) -/ ring
lemma kin {f:W→ℝ} (s:Sm f) (p):kinetic particles.mass f (LL p)=96610*(∑q,wt q*Dv (0,dir q) (f∘ LL) p^2)+5/393323*∑k,Dv (ee k,0) (f∘ LL) p^2:=by
 have E (v):Dv v (f∘ LL) p=fderiv ℝ f (LL p) (LL v):=by rw [Dv,LL.comp_right_fderiv];/-> ⊢ (fderiv ℝ f (LL p) ∘SL ↑LL) v = (fderiv ℝ f (LL p)) (LL v) -/ rfl
 have A (k):LL (ee k,0)=∑i,(Pi.single i (ee k):W):=by ext1 i;/-> i : Fin 4  ⊢ LL (ee k, 0) i = (∑ i, Pi.single i (ee k)) i -/ fin_cases i <;> simp [LLe]
 have B (a k):LL (0,dir (a,k))=∑i:Fin 4,(if a=3 then (if i=3 then 0 else 1/9661)-3/393323 else (if i=a then 1/9661 else 0)-1/393323:ℝ)•(Pi.single i (ee k):W):=by
  ext1 i;rw [Fin.sum_univ_four];/-> i : Fin 4  ⊢ (long) -/ fin_cases a <;> fin_cases i <;> simp [LLe,dir] <;> module
 simp only [E,Fintype.sum_prod_type,A,B,map_sum,map_smul,kinetic]
 --> ⊢ ∑ i, ∑ k, (fderiv ℝ f (LL p)) (Pi.single i (EuclideanSpace.single k 1)) ^ 2 / (2 * particles.mass i) = 96610 * ∑ x, ∑ x_1, wt (x, x_1) * (∑ x_2, (if x = 3 then (if x_2 = 3 then 0 else 1 / 9661) - 3 / 393323 else (if x_2 = x then 1 / 9661 else 0) - 1 / 393323) • (fderiv ℝ f (LL p)) (Pi.single x_2 (ee x_1))) ^ 2 + 5 / 393323 * ∑ x, (∑ x_1, (fderiv ℝ f (LL p)) (Pi.single x_1 (ee x))) ^ 2
 simp [Fin.sum_univ_four,Fin.sum_univ_three,particles,moving,wt,kk,ee];ring
lemma tL {f:W→ℝ} (t:Te f):Te (f∘ LL):=⟨t.1.comp LL.contDiff,t.2.comp_homeomorph LL.toHomeomorph⟩
lemma sl {F:Space×X→ℝ} (t:Te F) (R):Te fun y=>F (R,y):=⟨t.1.comp (by fun_prop),.intro (t.2.image continuous_snd) fun y h=>image_eq_zero_of_notMem_tsupport fun k=>h ⟨_,k,rfl⟩⟩
lemma en {f:W→ℝ} (t:Te f) {F} (e:f∘ LL=F) (s):(∫ p,kinetic particles.mass f (LL p)+particles.potential (LL p)*f (LL p)^2)=96610*(∫ R,QQ s (fun y=>F (R,y)) fun y=>F (R,y))+96610*s*(∫ p,F p^2)+5/393323*∑k,∫ p,Dv (ee k,0) F p^2:=by
 have T:Te F:=e ▸ tL t
 have D (R y v):Dv v (fun y=>F (R,y)) y=Dv (0,v) F (R,y):=congrArg (· v) ((smd T.1 _).comp y (hasFDerivAt_prodMk_right R y)).fderiv
 have V:Integrable fun p:Space×X=>VV p.2*F p^2:=T.sq.w (g:=fun p=>exp (-1*‖p.1‖^2)*gg (fun _=>1) p.2) (by fun_prop) (fun p=>mul_pos (exp_pos _) (gp _ _)) (((g3 one_pos).1.mul_prod (HI.su fun a=>(G1 a _ good1).mul (ch a)).1).congr (.of_forall fun p=>by simp only [VV,Fin.sum_univ_six];/-> p : Space × X  ⊢ (long) -/ ring))
 have I:Integrable fun p:Space×X=>bd s (fun y=>F (p.1,y)) (fun y=>F (p.1,y)) p.2:=((((HI.su fun q=>(T.D (0,dir q)).sq.i.mul (wt q)).add (hi V)).add (T.sq.i.mul (-s))).to (fun p=>by simp only [bd,D,sq,mul_assoc]) rfl).1
 refine ((((HI.mul ⟨I,integral_prod _ I⟩ 96610).add (T.sq.i.mul (96610*s))).add ((HI.su fun k=>(T.D (ee k,0)).sq.i).mul (5/393323))).to (fun p=>?_) rfl).2
 --> p : Space × X
 --> ⊢ 96610 * bd s (fun y => F (p.1, y)) (fun y => F (p.1, y)) p.2 + 96610 * s * F p ^ 2 + 5 / 393323 * ∑ i, Dv (ee i, 0) F p ^ 2 = …
 rw [kin t.1,pot,e,show f (LL p)=F p from congrFun e p];simp only [bd,D,sq];/-> ⊢ 96610 * (∑ x, wt x * (Dv (0, dir x) F (p.1, p.2) * Dv (0, dir x) F (p.1, p.2)) + VV p.2 * F (p.1, p.2) * F (p.1, p.2) + -s * (F (p.1, p.2) * F (p.1, p.2))) + 96610 * s * (F p * F p) + 5 / 393323 * ∑ x, Dv (ee x, 0) F p * Dv (ee x, 0) F p = 96610 * ∑ x, wt x * (Dv (0, dir x) F p * Dv (0, dir x) F p) + 5 / 393323 * ∑ x, Dv (ee x, 0) F p * Dv (ee x, 0) F p + 96610 * VV p.2 * (F p * F p) -/ ring
lemma low {s} (H:∀g,Te g→0 ≤ QQ s g g) (f) (h:particles.IsState f):96610*s ≤ particles.energy f:=by
 obtain ⟨c,p,J⟩:=jac
 --> c : ℝ;  p : 0 < c;  J : ∀ (F : W → ℝ), ∫ (x : W), F x = c * ∫ (p : Space × X), F (LL p)
 have t:Te f:=⟨h.1,h.2.1⟩
 have n:c*∫ p,(f∘ LL) p^2=1:=(J _).symm.trans h.2.2.2
 rw [Particles.energy,J,en t rfl s]
 --> ⊢ 96610 * s ≤ c * (((96610 * ∫ (R : Space), QQ s (fun y => (f ∘ ⇑LL) (R, y)) fun y => (f ∘ ⇑LL) (R, y)) + 96610 * s * ∫ (p : Space × X), (f ∘ ⇑LL) p ^ 2) + 5 / 393323 * ∑ k, ∫ (p : Space × X), Dv (ee k, 0) (f ∘ ⇑LL) p ^ 2)
 have a:=mul_nonneg p.le (integral_nonneg (μ:=volume) fun R=>H _ (sl (tL t) R))
 --> a : 0 ≤ c * ∫ (x : Space), QQ s (fun y => (f ∘ ⇑LL) (x, y)) fun y => (f ∘ ⇑LL) (x, y)
 have b:0 ≤ c*∑k,∫ p,Dv (ee k,0) (f∘ LL) p^2:=by positivity
 linear_combination 96610*a+5/393323*b-96610*s*n
lemma upp {g s} (t:Te g) (y:Sy g) (H:QQ s g g<0):∃f,particles.IsState f∧particles.energy f<96610*s:=by
 obtain ⟨c,p,J⟩:=jac
 --> c : ℝ;  p : 0 < c;  J : ∀ (F : W → ℝ), ∫ (x : W), F x = c * ∫ (p : Space × X), F (LL p)
 have N:0<∫ x,g x^2:=by
  obtain ⟨x,h⟩:∃x,g x≠0:=by
   by_contra! h;/-> h : ∀ (x : X), g x = 0  ⊢ False -/ simp [show g=fun _=>0 from funext h,QQ,bd,Dv] at H
  exact t.sq.1.continuous.integral_pos_of_hasCompactSupport_nonneg_nonzero t.sq.2 (fun x=>sq_nonneg _) (pow_ne_zero 2 h)
 obtain ⟨b,B,P,K⟩:∃b:Space→ℝ,Te b∧0<(∫ x,b x^2)∧96610*QQ s g g*(∫ x,b x^2)+5/393323*(∫ x,g x^2)*(∑k,∫ x,Dv (ee k) b x^2)<0:=by
  let b:ContDiffBump (0:Space):=default
  have B:Te b:=⟨b.contDiff,b.hasCompactSupport⟩
  have P:0<∫ x,b x^2:=B.sq.1.continuous.integral_pos_of_hasCompactSupport_nonneg_nonzero (x:=0) B.sq.2 (fun x=>sq_nonneg _) (by rw [b.one_of_mem_closedBall (by simp [b.rIn_pos.le])];/-> ⊢ 1 ^ 2 ≠ 0 -/ simp)
  obtain ⟨n,h⟩:=(((epl.pow 2).mul_const (5/393323*(∫ x,g x^2)*∑k,∫ x,Dv (ee k) b x^2)).eventually (gt_mem_nhds (show _< -96610*QQ s g g*∫ x,b x^2 by nlinarith))).exists
  --> n : ℕ
  --> h : ep n ^ 2 * ((5 / 393323 * ∫ (x : X), g x ^ 2) * ∑ k, ∫ (x : Space), Dv (ee k) (↑b) x ^ 2) < -96610 * QQ s g g * ∫ (x : Space), ↑b x ^ 2
  have e:=epp n
  --> e : 0 < ep n
  obtain ⟨a,A,S⟩:∃a:ℝ,0<a∧∀f:Space→ℝ,∫ x,f (ep n•x)^2=a*∫ x,f x^2:=⟨|(ep n^Module.finrank ℝ Space)⁻¹|,by positivity,fun f=>Measure.integral_comp_smul volume (fun x=>f x^2) _⟩
  refine ⟨_,(B.sc n).1,by rw [S];positivity,?_⟩
  --> ⊢ (96610 * QQ s g g * ∫ (x : Space), ↑b (ep n • x) ^ 2) + (5 / 393323 * ∫ (x : X), g x ^ 2) * ∑ k, ∫ (x : Space), Dv (ee k) (fun x => ↑b (ep n • x)) x ^ 2 < 0
  simp only [(B.sc n).2,mul_pow,integral_const_mul,S,←Finset.mul_sum]
  --> ⊢ 96610 * QQ s g g * (a * ∫ (x : Space), ↑b x ^ 2) + (5 / 393323 * ∫ (x : X), g x ^ 2) * (ep n ^ 2 * (a * ∑ i, ∫ (x : Space), Dv (ee i) (↑b) x ^ 2)) < 0
  linarith [mul_lt_mul_of_pos_left h A]
 obtain ⟨a,A,e⟩:∃a:ℝ,0<a∧a^2*(c*(∫ x,b x^2)*∫ x,g x^2)=1:=⟨√((c*(∫ x,b x^2)*∫ x,g x^2)⁻¹),by positivity,by rw [sq_sqrt (by positivity)];/-> ⊢ ((c * ∫ (x : Space), b x ^ 2) * ∫ (x : X), g x ^ 2)⁻¹ * ((c * ∫ (x : Space), b x ^ 2) * ∫ (x : X), g x ^ 2) = 1 -/ field_simp⟩
 let F:=fun p:Space×X=>a*(b p.1*g p.2)
 have T:Te F:=⟨contDiff_const.mul ((B.1.comp contDiff_fst).mul (t.1.comp contDiff_snd)),.intro (IsCompact.prod B.2 t.2) fun p h=>by
  --> p : Space × X;  h : p ∉ tsupport b ×ˢ tsupport g  ⊢ F p = 0
  rcases not_and_or.1 h with h|h <;> simp [F,image_eq_zero_of_notMem_tsupport h]⟩
 have U:Te (F∘ LL.symm):=⟨T.1.comp LL.symm.contDiff,T.2.comp_homeomorph LL.symm.toHomeomorph⟩
 have I (b:Space→ℝ):∫ p:Space×X,(a*(b p.1*g p.2))^2=a^2*((∫ x,b x^2)*∫ x,g x^2):=by
  simp only [mul_pow,integral_const_mul];congr 1;/-> ⊢ ∫ (a : Space × X), b a.1 ^ 2 * g a.2 ^ 2 = (∫ (x : Space), b x ^ 2) * ∫ (x : X), g x ^ 2 -/ exact integral_prod_mul (fun x=>b x^2) fun x=>g x^2
 refine ⟨_,⟨U.1,U.2,?_,?_⟩,?_⟩
 --> ⊢ particles.Allowed (F ∘ ⇑LL.symm)
 · intro i j n l x
   --> i j : Fin 4;  n : i ≠ j;  l : ![0, 0, 0, 1] i = ![0, 0, 0, 1] j;  x : Fin 4 → Space
   --> ⊢ (F ∘ ⇑LL.symm) (x ∘ ⇑(Equiv.swap i j)) = if ![0, 0, 0, 1] i ∈ [0] then (F ∘ ⇑LL.symm) x else -(F ∘ ⇑LL.symm) x
   obtain ⟨z,rfl⟩:=LL.surjective x
   --> z : Space × X
   --> ⊢ (F ∘ ⇑LL.symm) (LL z ∘ ⇑(Equiv.swap i j)) = if ![0, 0, 0, 1] i ∈ [0] then (F ∘ ⇑LL.symm) (LL z) else -(F ∘ ⇑LL.symm) (LL z)
   have:∀i j:Fin 4,i≠j→![0,0,0,1] i=![0,0,0,1] j→![0,0,0,1] i∈[0]∧∃p,∀k,Equiv.swap i j k=![(PS p 0).castSucc,(PS p 1).castSucc,(PS p 2).castSucc,3] k:=by decide
   obtain ⟨m,q,h⟩:=this i j n l
   --> m : ![0, 0, 0, 1] i ∈ [0];  q : Fin 6
   --> h : ∀ (k : Fin 4), (Equiv.swap i j) k = ![(PS q 0).castSucc, (PS q 1).castSucc, (PS q 2).castSucc, 3] k
   have E:LL z∘Equiv.swap i j=LL (z.1,z.2∘PS q):=by
    ext1 k;simp only [Function.comp,h,LLe];/-> k : Fin 4  ⊢ z.1 - (1 / 393323) • (z.2 0 + z.2 1 + z.2 2) + (1 / 9661) • ![z.2 0, z.2 1, z.2 2, 0] (![(PS q 0).castSucc, (PS q 1).castSucc, (PS q 2).castSucc, 3] k) = z.1 - (1 / 393323) • (z.2 (PS q 0) + z.2 (PS q 1) + z.2 (PS q 2)) + (1 / 9661) • ![z.2 (PS q 0), z.2 (PS q 1), z.2 (PS q 2), 0] k -/ fin_cases q <;> fin_cases k <;> simp [PS] <;> module
   rw [if_pos m,E];/-> ⊢ (F ∘ ⇑LL.symm) (LL (z.1, z.2 ∘ PS q)) = (F ∘ ⇑LL.symm) (LL z) -/ simp [F,y q]
 --> ⊢ ∫ (x : Fin 4 → Space), (F ∘ ⇑LL.symm) x ^ 2 = 1
 · rw [J];simp only [Function.comp,LL.symm_apply_apply,F,I];/-> ⊢ c * (a ^ 2 * ((∫ (x : Space), b x ^ 2) * ∫ (x : X), g x ^ 2)) = 1 -/ linarith
 --> ⊢ particles.energy (F ∘ ⇑LL.symm) < 96610 * s
 rw [Particles.energy,J,en U (F:=F) (by ext;simp) s]
 --> ⊢ c * (((96610 * ∫ (R : Space), QQ s (fun y => F (R, y)) fun y => F (R, y)) + 96610 * s * ∫ (p : Space × X), F p ^ 2) + 5 / 393323 * ∑ k, ∫ (p : Space × X), Dv (ee k, 0) F p ^ 2) < 96610 * s
 have D (k p):Dv (ee k,0) F p=a*(Dv (ee k) b p.1*g p.2):=by
  have:fderiv ℝ F p=_:=((((smd B.1 _).comp p hasFDerivAt_fst).mul ((smd t.1 _).comp p hasFDerivAt_snd)).const_mul a).fderiv
  --> this : fderiv ℝ F p = a • ((b ∘ Prod.fst) p • fderiv ℝ g p.2 ∘SL ContinuousLinearMap.snd ℝ Space X + (g ∘ Prod.snd) p • fderiv ℝ b p.1 ∘SL ContinuousLinearMap.fst ℝ Space X)
  rw [Dv,this];/-> ⊢ (a • ((b ∘ Prod.fst) p • fderiv ℝ g p.2 ∘SL ContinuousLinearMap.snd ℝ Space X + (g ∘ Prod.snd) p • fderiv ℝ b p.1 ∘SL ContinuousLinearMap.fst ℝ Space X)) (ee k, 0) = a * (Dv (ee k) b p.1 * g p.2) -/ simp [Dv,mul_comm]
 have Q (u:ℝ):QQ s (fun y=>a*(u*g y)) (fun y=>a*(u*g y))=a^2*QQ s g g*u^2:=by
  have D (v x):Dv v (fun y=>a*(u*g y)) x=a*(u*Dv v g x):=congrArg (· v) (((smd t.1 x).const_mul u).const_mul a).fderiv
  exact (((iq t.a t.a s).mul (a^2*u^2)).to (fun x=>by simp only [bd,D,Fintype.sum_prod_type,Fin.sum_univ_three,Fin.sum_univ_four];ring) (by ring)).2
 simp only [D];simp only [F,Q,I,integral_const_mul,←Finset.sum_mul,←Finset.mul_sum]
 --> ⊢ c * (96610 * (a ^ 2 * QQ s g g * ∫ (a : Space), b a ^ 2) + 96610 * s * (a ^ 2 * ((∫ (a : Space), b a ^ 2) * ∫ (x : X), g x ^ 2)) + 5 / 393323 * (a ^ 2 * ((∑ i, ∫ (x : Space), Dv (ee i) b x ^ 2) * ∫ (x : X), g x ^ 2))) < 96610 * s
 linear_combination mul_neg_of_pos_of_neg (show 0<c*a^2 by positivity) K+96610*s*e
lemma ga (A B x):gg (A+B) x=gg A x*gg B x:=by simp only [gg,qq,Pi.add_apply,add_mul,Finset.sum_add_distrib,neg_add,exp_add]
def rl (a:Fin 6):X→L[ℝ]Space:=let p (i:Fin 3):X→L[ℝ]Space:=.proj i;![p 0,p 1,p 2,p 0-p 1,p 0-p 2,p 1-p 2] a
lemma rle (a x):rl a x=rv x a:=by fin_cases a <;> rfl
def li (A:V6) (v:X):X→L[ℝ]ℝ:=∑a,(-2*A a)•(innerSL ℝ (rl a v)).comp (rl a)
lemma sg (A):Sm (gg A):=by
 unfold gg qq rr;simp only [←rle]
 --> ⊢ Sm fun x => rexp (-∑ x_1, A x_1 * ‖(rl x_1) x‖ ^ 2)
 exact (ContDiff.sum fun a _=>contDiff_const.mul ((rl a).contDiff.norm_sq ℝ)).neg.exp
lemma Dg (A v):Dv v (gg A)=fun x=>li A v x*gg A x:=by
 ext x;unfold Dv gg qq rr;simp only [←rle]
 --> x : X
 --> ⊢ (fderiv ℝ (fun x => rexp (-∑ x_1, A x_1 * ‖(rl x_1) x‖ ^ 2)) x) v = (li A v) x * rexp (-∑ x_1, A x_1 * ‖(rl x_1) x‖ ^ 2)
 rw [(HasFDerivAt.fun_sum fun a _=>((rl a).hasFDerivAt (x:=x)).norm_sq.const_mul (A a)).fun_neg.exp.fderiv]
 --> ⊢ (rexp (-∑ i, A i * ‖(rl i) x‖ ^ 2) • -∑ i, A i • 2 • (innerSL ℝ) ((rl i) x) ∘SL rl i) v = …
 simp [li,Fin.sum_univ_six,real_inner_comm];ring
lemma DDg (A v):Dv v (Dv v (gg A))=fun x=>li A v x^2*gg A x+li A v v*gg A x:=by
 ext x;rw [Dg,Dv,((li A v).hasFDerivAt.fun_mul (smd (sg A) x)).fderiv]
 --> x : X
 --> ⊢ ((li A v) x • fderiv ℝ (gg A) x + gg A x • li A v) v = (li A v) x ^ 2 * gg A x + (li A v) v * gg A x
 have:=congrFun (Dg A v) x;unfold Dv at this;simp [this];/-> this : (fderiv ℝ (gg A) x) v = (li A v) x * gg A x  ⊢ (li A v) x * ((li A v) x * gg A x) + gg A x * (li A v) v = (li A v) x ^ 2 * gg A x + (li A v) v * gg A x -/ ring
def Hg (A:V6) (x:X):=(TT A+qq (BB A) x+VV x)*gg A x
lemma Hge (A x):Hg A x=(∑p,-wt p*Dv (dir p) (Dv (dir p) (gg A)) x)+VV x*gg A x:=by
 have L (v x):li A v x=∑a,-2*A a*∑k,rv x a k*rv v a k:=by simp [li,rle,PiLp.inner_apply]
 simp only [Hg,DDg,L,qq,rr,ns,Fintype.sum_prod_type,Fin.sum_univ_three,Fin.sum_univ_four,Fin.sum_univ_six]
 simp [wt,dir,rv,ee,TT,BB];ring
def Op (f r:X→ℝ):=Ad f∧L2 r∧∀g,Ad g→∀s,QQ s f g=∫ x,(r x-s*f x)*g x
lemma opg {A} (h:Good (A+A)):Op (gg A) (Hg A):=by
 have l:L2 (gg A):=l2 (by fun_prop) ((G0 h).to (fun x=>by rw [ga,sq]) rfl).1
 have r (a):L2 fun x=>rr a x^2*gg A x:=l2 (by fun_prop) ((G22 h a a).to (fun x=>by rw [ga];ring) rfl).1
 have q (L:X→L[ℝ]ℝ):L2 fun x=>L x^2*gg A x:=by
  refine (((r 0).add (r 1)).add (r 2)).of_le_mul (c:=3*‖L‖^2) (Continuous.aestronglyMeasurable (by fun_prop)) (.of_forall fun x=>?_)
  --> x : X
  --> ⊢ ‖L x ^ 2 * gg A x‖ ≤ 3 * ‖L‖ ^ 2 * ‖(((fun x => rr 0 x ^ 2 * gg A x) + fun x => rr 1 x ^ 2 * gg A x) + fun x => rr 2 x ^ 2 * gg A x) x‖
  have n:‖x‖ ≤ ∑i,‖x i‖:=(pi_norm_le_iff_of_nonneg (by positivity)).2 fun i=>Finset.single_le_sum (f:=fun i=>‖x i‖) (by simp) (by simp)
  have m:=(pow_le_pow_left₀ (norm_nonneg _) n 2).trans sq_sum_le_card_mul_sum_sq
  --> m : ‖x‖ ^ 2 ≤ ↑Finset.univ.card * ∑ i, ‖x i‖ ^ 2
  simp [Fin.sum_univ_three] at m
  --> m : ‖x‖ ^ 2 ≤ 3 * (‖x 0‖ ^ 2 + ‖x 1‖ ^ 2 + ‖x 2‖ ^ 2)
  have k:=pow_le_pow_left₀ (norm_nonneg _) (L.le_opNorm x) 2
  --> k : ‖L x‖ ^ 2 ≤ (‖L‖ * ‖x‖) ^ 2
  rw [mul_pow,norm_eq_abs,sq_abs] at k
  --> k : L x ^ 2 ≤ ‖L‖ ^ 2 * ‖x‖ ^ 2
  have p:=gp A x
  --> p : 0 < gg A x
  simp only [Pi.add_apply];rw [norm_of_nonneg (by positivity),norm_of_nonneg (by positivity)]
  --> ⊢ L x ^ 2 * gg A x ≤ 3 * ‖L‖ ^ 2 * (rr 0 x ^ 2 * gg A x + rr 1 x ^ 2 * gg A x + rr 2 x ^ 2 * gg A x)
  simp [rr,rv];/-> ⊢ L x ^ 2 * gg A x ≤ 3 * ‖L‖ ^ 2 * (‖x 0‖ ^ 2 * gg A x + ‖x 1‖ ^ 2 * gg A x + ‖x 2‖ ^ 2 * gg A x) -/ linarith [mul_le_mul_of_nonneg_right (k.trans (mul_le_mul_of_nonneg_left m (sq_nonneg _))) p.le]
 have a:Ad (gg A):=⟨sg A,l,fun v=>by rw [Dg];exact l2 (by fun_prop) ((ml (q (li A v)) l).to (fun x=>by ring) rfl).1,l2v fun a=>l2 (by fun_prop) ((G11 h a a (h.dg a).le).to (fun x=>by rw [ga];ring) rfl).1⟩
 have d (v):L2 (Dv v (Dv v (gg A))):=by rw [DDg];/-> ⊢ L2 fun x => (li A v) x ^ 2 * gg A x + (li A v) v * gg A x -/ exact (q _).add (l.const_mul _)
 refine ⟨a,by rw [funext (Hge A)];exact (memLp_finset_sum _ fun p _=>(d _).const_mul _).add a.v,fun g b s=>?_⟩
 --> g : X → ℝ;  b : Ad g;  s : ℝ  ⊢ QQ s (gg A) g = ∫ (x : X), (Hg A x - s * gg A x) * g x
 have P (v):∫ x,Dv v (gg A) x*Dv v g x= -∫ x,Dv v (Dv v (gg A)) x*g x:=integral_mul_fderiv_eq_neg_fderiv_mul_of_integrable (ml (d v) b.l).1 (ml (a.d v) (b.d v)).1 (ml (a.d v) b.l).1 (fun x _=>(smd (smD a.s v) x).differentiableAt) fun x _=>(smd b.s x).differentiableAt
 refine ((((HI.su fun p=>(ml (d (dir p)) b.l).mul (-wt p)).add (ml a.v b.l)).add ((ml l b.l).mul (-s))).to (fun x=>?_) ?_).2.symm
 --> x : X
 --> ⊢ ∑ i, -wt i * (Dv (dir i) (Dv (dir i) (gg A)) x * g x) + VV x * gg A x * g x + -s * (gg A x * g x) = (Hg A x - s * gg A x) * g x
 · simp only [Hge,←mul_assoc,←Finset.sum_mul];/-> ⊢ (∑ i, -wt i * Dv (dir i) (Dv (dir i) (gg A)) x) * g x + VV x * gg A x * g x + -s * gg A x * g x = (∑ p, -wt p * Dv (dir p) (Dv (dir p) (gg A)) x + VV x * gg A x - s * gg A x) * g x -/ ring
 --> ⊢ ((∑ i, -wt i * ∫ (x : X), Dv (dir i) (Dv (dir i) (gg A)) x * g x) + ∫ (x : X), VV x * gg A x * g x) + -s * ∫ (x : X), gg A x * g x = QQ s (gg A) g
 · simp [QQ,(ibd a b s).2,P]
lemma Op.m {f r} (h:Op f r) (s):L2 fun x=>r x-s*f x:=h.2.1.sub (h.1.l.const_mul s)
lemma ops {ι:Type} (S:Finset ι) (c:ι→ℝ) {f r:ι→X→ℝ} (h:∀i∈S,Op (f i) (r i)):Op (fun x=>∑i∈S,c i*f i x) fun x=>∑i∈S,c i*r i x:=by
 have L {f:ι→X→ℝ} (h:∀i∈S,L2 (f i)):L2 fun x=>∑i∈S,c i*f i x:=memLp_finset_sum _ fun i k=>(h i k).const_mul _
 have D (v):Dv v (fun x=>∑i∈S,c i*f i x)=fun x=>∑i∈S,c i*Dv v (f i) x:=by
  ext x;rw [Dv,(HasFDerivAt.fun_sum fun i k=>(smd (h i k).1.s x).const_mul (c i)).fderiv];/-> x : X  ⊢ (∑ i ∈ S, c i • fderiv ℝ (f i) x) v = ∑ i ∈ S, c i * Dv v (f i) x -/ simp [Dv]
 refine ⟨⟨ContDiff.sum fun i k=>contDiff_const.mul (h i k).1.s,L fun i k=>(h i k).1.l,fun v=>by rw [D];exact L fun i k=>(h i k).1.d v,by simpa only [Finset.mul_sum,mul_left_comm] using L fun i k=>(h i k).1.v⟩,L fun i k=>(h i k).2.1,fun g b s=>?_⟩
 --> g : X → ℝ;  b : Ad g;  s : ℝ
 --> ⊢ QQ s (fun x => ∑ i ∈ S, c i * f i x) g = ∫ (x : X), ((fun x => ∑ i ∈ S, c i * r i x) x - s * (fun x => ∑ i ∈ S, c i * f i x) x) * g x
 refine ((HI.sum S fun i k=>(iq (h i k).1 b s).mul (c i)).to (fun x=>?_) rfl).2.trans ((HI.sum S fun i k=>(ml ((h i k).m s) b.l).mul (c i)).to (fun x=>?_) (Finset.sum_congr rfl fun i k=>by rw [(h i k).2.2 g b])).2.symm
 --> x : X  ⊢ ∑ i ∈ S, c i * bd s (f i) g x = bd s (fun x => ∑ i ∈ S, c i * f i x) g x
 · simp only [bd,D,mul_add,Finset.sum_add_distrib,Finset.mul_sum,Finset.sum_mul]
   --> ⊢ ∑ x_1 ∈ S, ∑ i, c x_1 * (wt i * (Dv (dir i) (f x_1) x * Dv (dir i) g x)) + ∑ x_1 ∈ S, c x_1 * (VV x * f x_1 x * g x) + ∑ x_1 ∈ S, c x_1 * (-s * (f x_1 x * g x)) = ∑ x_1, ∑ i ∈ S, wt x_1 * (c i * Dv (dir x_1) (f i) x * Dv (dir x_1) g x) + ∑ i ∈ S, VV x * (c i * f i x) * g x + ∑ i ∈ S, -s * (c i * f i x * g x)
   rw [Finset.sum_comm];/-> ⊢ ∑ y, ∑ x_1 ∈ S, c x_1 * (wt y * (Dv (dir y) (f x_1) x * Dv (dir y) g x)) + … + … = … -/ simp only [mul_assoc,mul_left_comm]
 --> x : X  ⊢ ∑ i ∈ S, c i * ((r i x - s * f i x) * g x) = …
 · simp only [Finset.mul_sum,←Finset.sum_sub_distrib,Finset.sum_mul];/-> ⊢ ∑ i ∈ S, c i * ((r i x - s * f i x) * g x) = ∑ i ∈ S, (c i * r i x - s * (c i * f i x)) * g x -/ exact Finset.sum_congr rfl fun _ _=>by ring
def Ok (A):=Good A∧∀a b,DD A*hh A a b ≤ dd A a*dd A b
def b1 (A B:V6):=(∑a,dd A a*B a)/DD A
def E1 (A B:V6) (s:ℝ):=s+3/2*b1 A B+∑a,ch a*ww A a
def AS (A a b):=Numerics.asn √(1-DD A*hh A a b/(dd A a*dd A b))
def E2 (A B C:V6) (s t z:ℝ) (S:Fin 6→Fin 6→ℝ):=s*t-z+3/2*(s*b1 A C+t*b1 A B)+15/4*b1 A B*b1 A C-3/2*(∑a,(∑b,hh A a b*C b)*B a)/DD A+(∑a,ch a*ww A a*(s+t+b1 A B+b1 A C+((∑b,hh A a b*C b)+∑b,hh A a b*B b)/(2*dd A a)))+∑a,ch a*ww A a*(ch a*ww A a*(π/2)+2*∑b:Fin 6,if b.1<a.1 then ch b*ww A b*S a b else 0)
lemma I1 {A} (h:Good A) (B s):HI volume (fun x=>(s+qq B x+VV x)*gg A x) (ZZ A*E1 A B s):=
 (((G0 h).mul s).add (HI.su fun a=>((G2 a A h).mul (B a)).add ((G1 a A h).mul (ch a)))).to (fun x=>by simp only [qq,VV,Fin.sum_univ_six];ring) (by simp only [E1,b1,Fin.sum_univ_six];ring)
lemma I2 {A} (o:Ok A) (B C s t z):HI volume (fun x=>((s+qq B x+VV x)*(t+qq C x+VV x)-z)*gg A x) (ZZ A*E2 A B C s t z (AS A)):=by
 have h:=o.1
 --> h : Good A
 have K (a b:Fin 6):AS A a b=if b.1<a.1 then AS A a b else if a=b then π/2 else AS A b a:=by
  split_ifs with p q
  --> p : ↑b < ↑a  ⊢ AS A a b = AS A a b
  · rfl
  --> p : ¬↑b < ↑a;  q : a = b  ⊢ AS A a b = π / 2
  · simp [AS,q,h0,Numerics.asn]
  --> p : ¬↑b < ↑a;  q : ¬a = b  ⊢ AS A a b = AS A b a
  · rw [AS,AS,hs,mul_comm (dd A a)]
 refine (((G0 h).mul (s*t-z)).add (HI.su fun a=>(((G2 a A h).mul (t*B a+s*C a)).add ((G1 a A h).mul ((s+t)*ch a))).add (HI.su fun b=>(((G22 h a b).mul (B a*C b)).add ((G21 h b a).mul ((B b+C b)*ch a))).add (((G11 h a b (o.2 a b)).to (fun _=>rfl) (congrArg (ZZ A*ww A a*ww A b*·) (K a b))).mul (ch a*ch b))))).to (fun x=>by simp only [qq,VV,Fin.sum_univ_six];ring) ?_
 simp +decide only [E2,b1,Fin.sum_univ_six,if_true,if_false];ring
def iv:Fin 6→Fin 6:=![0,1,2,4,3,5]
lemma gperm (A:V6) (p) (x:X):gg (A∘PM p) x=gg A (x∘PS (iv p)):=by
 unfold gg;congr 2;/-> ⊢ qq (A ∘ PM p) x = qq A (x ∘ PS (iv p)) -/ fin_cases p <;> simp [qq,Fin.sum_univ_six,rr,rv,PM,PS,iv,norm_sub_rev] <;> ring
lemma hperm (A:V6) (p) (x:X):Hg (A∘PM p) x=Hg A (x∘PS (iv p)):=by
 unfold Hg;rw [gperm];congr 1;/-> ⊢ TT (A ∘ PM p) + qq (BB (A ∘ PM p)) x + VV x = TT A + qq (BB A) (x ∘ PS (iv p)) + VV (x ∘ PS (iv p)) -/ fin_cases p <;> simp [qq,VV,TT,BB,ch,Numerics.ch,Fin.sum_univ_six,rr,rv,PM,PS,iv,norm_sub_rev] <;> ring
lemma iperm (p) (f:X→ℝ):∫ x:X,f (x∘PS p)=∫ x,f x:=by
 have:∀p,Function.Bijective (PS p):=by decide
 exact (volume_preserving_arrowCongr' (Equiv.ofBijective _ (this p)).symm (.refl Space) (.id _)).integral_comp' f
def SS (f:X→ℝ) (x:X):=∑p,f (x∘PS (iv p))
lemma ssy (f):Sy (SS f):=fun p x=>by
 --> ⊢ SS f (x ∘ PS p) = SS f x
 have a:∀p,Function.Bijective fun q=>iv (MT p (iv q)):=by decide
 have b:∀p,iv (iv p)=p:=by decide
 exact Fintype.sum_bijective _ (a p) _ _ fun q=>by rw [b,mc];/-> q : Fin 6  ⊢ f ((x ∘ PS p) ∘ PS (iv q)) = f (x ∘ PS p ∘ PS (iv q)) -/ rfl
lemma ssi {f g:X→ℝ} (a:∀p,L2 fun x=>f (x∘PS (iv p))) (b:∀p,L2 fun x=>g (x∘PS (iv p))):HI volume (fun x=>SS f x*SS g x) (6*∑p,∫ x,f x*g (x∘PS (iv p))):=by
 have l:L2 (SS g):=memLp_finset_sum _ fun p _=>b p
 have k:L2 f:=by have:=a 0;/-> this : L2 fun x => f (x ∘ PS (iv 0)) -/ rwa [show PS (iv 0)=id by decide] at this
 refine (HI.su fun p=>ml (a p) l).to (fun x=>(Finset.sum_mul ..).symm) ?_
 --> ⊢ ∑ i, ∫ (x : X), f (x ∘ PS (iv i)) * SS g x = 6 * ∑ p, ∫ (x : X), f x * g (x ∘ PS (iv p))
 have:=fun p=>iperm p fun x=>f x*SS g x
 --> this : ∀ (p : Fin 6), ∫ (x : X), f (x ∘ PS p) * SS g (x ∘ PS p) = ∫ (x : X), f x * SS g x
 simp only [ssy g _ _] at this
 --> this : ∀ (p : Fin 6), ∫ (x : X), f (x ∘ PS p) * SS g x = ∫ (x : X), f x * SS g x
 rw [←(HI.su fun p=>ml k (b p)).2];simp only [this];/-> ⊢ ∑ x, ∫ (x : X), f x * SS g x = 6 * ∫ (x : X), ∑ i, f x * g (x ∘ PS (iv i)) -/ simp [SS,Finset.mul_sum]
lemma tri (n) (c:ℕ→ℝ) (F:ℕ→ℕ→ℝ) (h:∀i<n,∀j<n,F i j=F j i):∑i∈Finset.range n,c i*∑j∈Finset.range n,c j*F i j=∑i∈Finset.range n,c i*∑j∈Finset.range (i+1),((if j=i then 1 else 2:ℕ):ℝ)*c j*F i j:=by
 induction n with
 --> h : ∀ i < 0, ∀ j < 0, F i j = F j i
 --> ⊢ ∑ i ∈ Finset.range 0, c i * ∑ j ∈ Finset.range 0, c j * F i j = ∑ i ∈ Finset.range 0, …
 | zero=>simp
 | succ n I=>
  --> I : (∀ i < n, ∀ j < n, F i j = F j i) → ∑ i ∈ Finset.range n, c i * ∑ j ∈ Finset.range n, c j * F i j = ∑ i ∈ Finset.range n, c i * ∑ j ∈ Finset.range (i + 1), ↑(if j = i then 1 else 2) * c j * F i j
  --> h : ∀ i < n + 1, ∀ j < n + 1, F i j = F j i
  --> ⊢ ∑ i ∈ Finset.range (n + 1), c i * ∑ j ∈ Finset.range (n + 1), c j * F i j = ∑ i ∈ Finset.range (n + 1), …
  conv_rhs=>rw [Finset.sum_range_succ,←I fun i a j b=>h i (by omega) j (by omega)]
  --> ⊢ … = ∑ i ∈ Finset.range n, c i * ∑ j ∈ Finset.range n, c j * F i j + c n * ∑ j ∈ Finset.range (n + 1), ↑(if j = n then 1 else 2) * c j * F n j
  simp only [Finset.sum_range_succ,mul_add,Finset.sum_add_distrib,if_true,Nat.cast_one]
  --> ⊢ ∑ x ∈ Finset.range n, c x * ∑ j ∈ Finset.range n, c j * F x j + c n * ∑ j ∈ Finset.range n, c j * F n j + (∑ x ∈ Finset.range n, c x * (c n * F x n) + c n * (c n * F n n)) = ∑ x ∈ Finset.range n, c x * ∑ j ∈ Finset.range n, c j * F x j + (c n * ∑ j ∈ Finset.range n, … + c n * (1 * c n * F n n))
  have:c n*∑j∈Finset.range n,((if j=n then 1 else 2:ℕ):ℝ)*c j*F n j=(∑j∈Finset.range n,c j*(c n*F j n))+c n*∑j∈Finset.range n,c j*F n j:=by
   simp only [Finset.mul_sum,←Finset.sum_add_distrib]
   --> ⊢ ∑ i ∈ Finset.range n, c n * (↑(if i = n then 1 else 2) * c i * F n i) = ∑ x ∈ Finset.range n, (c x * (c n * F x n) + c n * (c x * F n x))
   refine Finset.sum_congr rfl fun j k=>?_
   --> j : ℕ;  k : j ∈ Finset.range n
   --> ⊢ c n * (↑(if j = n then 1 else 2) * c j * F n j) = c j * (c n * F j n) + c n * (c j * F n j)
   have k:=Finset.mem_range.1 k
   --> k : j < n
   rw [if_neg k.ne,h j (by omega) n (by omega)];push_cast;/-> ⊢ c n * (2 * c j * F n j) = c j * (c n * F n j) + c n * (c j * F n j) -/ ring
  linarith
open Numerics (aa cc nn pm bb ta up mid e1 e2 ok)
def AA (i:ℕ):V6:=fun a=>aa i a
def AZ (i j p:ℕ):V6:=fun a=>aa i a+aa j (pm p a)
lemma aze (i j) (p:Fin 6):AZ i j p=AA i+AA j∘PM p:=by
 have:∀p a:Fin 6,pm p a=PM p a:=by intro p a;/-> a : Fin 6 -/ fin_cases p <;> fin_cases a <;> rfl
 ext a;/-> a : Fin 6  ⊢ AZ i j (↑p) a = (AA i + AA j ∘ PM p) a -/ simp [AZ,AA,this]
lemma bp (j) (p:Fin 6):(fun a:Fin 6=>bb j (pm p a))=BB (AA j∘PM p):=by
 ext a;/-> a : Fin 6  ⊢ bb j (pm ↑p ↑a) = BB (AA j ∘ PM p) a -/ fin_cases p <;> fin_cases a <;> simp [pm,bb,BB,AA,PM,-mul_eq_mul_left_iff] <;> ring
lemma tp (A:V6) (p):TT (A∘PM p)=TT A:=by fin_cases p <;> simp [TT,PM] <;> ring
abbrev zz (i j p a b:ℕ):Prop:=i=j∧a+b=5∧0<p∧pm p b=b
lemma zk {i j} {p a b:Fin 6} (h:zz i j p a b):DD (AZ i j p)*hh (AZ i j p) a b=dd (AZ i j p) a*dd (AZ i j p) b:=by
 obtain ⟨rfl,u,v,w⟩:=h
 --> u : ↑a + ↑b = 5;  v : 0 < ↑p;  w : pm ↑p ↑b = ↑b
 --> ⊢ DD (AZ i i ↑p) * hh (AZ i i ↑p) a b = dd (AZ i i ↑p) a * dd (AZ i i ↑p) b
 obtain rfl:a=5-b:=by omega
 --> ⊢ DD (AZ i i ↑p) * hh (AZ i i ↑p) (5 - b) b = dd (AZ i i ↑p) (5 - b) * dd (AZ i i ↑p) b
 rw [aze];generalize AA i=A
 --> A : V6
 --> ⊢ DD (A + A ∘ PM p) * hh (A + A ∘ PM p) (5 - b) b = dd (A + A ∘ PM p) (5 - b) * dd (A + A ∘ PM p) b
 fin_cases p <;> fin_cases b <;> first | exact absurd v (by decide) | (simp [pm] at w;done) | (simp [DDe,dde,hh,PM];ring)
def dH (A:V6):V6:=![A 1*(A 2 + A 4 + A 5) + A 2*(A 3 + A 5) + A 3*(A 4 + A 5) + A 4*A 5, A 0*(A 2 + A 4 + A 5) + A 2*(A 3 + A 4) + A 3*(A 4 + A 5) + A 4*A 5, A 0*(A 1 + A 3 + A 5) + A 1*(A 3 + A 4) + A 3*(A 4 + A 5) + A 4*A 5, A 0*(A 2 + A 4 + A 5) + A 1*(A 2 + A 4 + A 5) + A 2*(A 4 + A 5), A 0*(A 1 + A 3 + A 5) + A 1*(A 2 + A 3 + A 5) + A 2*(A 3 + A 5), A 0*(A 1 + A 2 + A 3 + A 4) + A 1*(A 3 + A 4) + A 2*(A 3 + A 4)]
def DH (A:V6):ℝ:=A 0*(A 1*(A 2 + A 4 + A 5) + A 2*(A 3 + A 5) + A 3*(A 4 + A 5) + A 4*A 5) + A 1*(A 2*(A 3 + A 4) + A 3*(A 4 + A 5) + A 4*A 5) + A 2*(A 3*(A 4 + A 5) + A 4*A 5)
def CH (A:V6):Fin 6→V6:=![![0, 0, 0, 0, 0, 0], ![A 2*A 3 + A 3*(A 4 + A 5) + A 4*A 5, 0, 0, 0, 0, 0], ![A 1*A 4 + A 3*(A 4 + A 5) + A 4*A 5, A 0*A 5 + A 3*(A 4 + A 5) + A 4*A 5, 0, 0, 0, 0], ![A 1*(A 2 + A 4 + A 5) + A 2*A 5, A 0*(A 2 + A 4 + A 5) + A 2*A 4, A 0*A 5 - A 1*A 4, 0, 0, 0], ![A 1*(A 2 + A 5) + A 2*(A 3 + A 5), A 0*A 5 - A 2*A 3, A 0*(A 1 + A 3 + A 5) + A 1*A 3, A 0*A 5 + A 1*(A 2 + A 5) + A 2*A 5, 0, 0], ![A 1*A 4 - A 2*A 3, A 0*(A 2 + A 4) + A 2*(A 3 + A 4), A 0*(A 1 + A 3) + A 1*(A 3 + A 4), A 0*(A 2 + A 4) + A 1*A 4 + A 2*A 4, A 0*(A 1 + A 3) + A 1*A 3 + A 2*A 3, 0]]
lemma dHe (A):dH A=dd A:=by rw [dde];ext a;/-> a : Fin 6  ⊢ (long) -/ fin_cases a <;> simp [dH] <;> ring
lemma DHe (A):DH A=DD A:=by rw [DDe,DH];ring
lemma CHe (A) (a b:Fin 6) (l:b.1 < a.1):dd A a*dd A b=DD A*hh A a b+CH A a b^2:=by
 fin_cases a <;> fin_cases b <;> first | exact absurd l (by decide) | (simp [DDe,dde,hh,CH];ring)
lemma xxe {q c:ℝ} (h:0<q):√(q+c^2)*Numerics.xx q c=Numerics.asn √(1-q/(q+c^2)):=by
 have p:0<q+c^2:=by positivity
 by_cases z:c=0
 --> z : c = 0
 · simp [z,Numerics.xx,Numerics.asn,h.ne',(sqrt_pos.2 h).ne']
 --> z : ¬c = 0
 have e:arctan (c/√q)=arcsin (c/√(q+c^2)):=by
  rw [arctan_eq_arcsin,div_pow,sq_sqrt h.le,one_add_div h.ne',sqrt_div p.le];congr 1;/-> ⊢ c / √q / (√(q + c ^ 2) / √q) = c / √(q + c ^ 2) -/ field_simp
 rw [one_sub_div p.ne',add_sub_cancel_left,Numerics.asn,if_neg (by positivity),Numerics.xx,if_neg z,e,sqrt_div (sq_nonneg c),sqrt_sq_eq_abs]
 --> ⊢ √(q + c ^ 2) * (arcsin (c / √(q + c ^ 2)) / c) = arcsin (|c| / √(q + c ^ 2)) / (|c| / √(q + c ^ 2))
 rcases abs_choice c with k|k <;> simp only [k,neg_div,arcsin_neg] <;> field_simp
def K1 (D:ℝ) (d B:V6) (s:ℝ):=Numerics.c1 D (d 0) (d 1) (d 2) (d 3) (d 4) (d 5) (B 0) (B 1) (B 2) (B 3) (B 4) (B 5) s/(D*√D)
def K2 (D:ℝ) (d B C:V6) (s t z:ℝ) (h F:Fin 6→V6):=Numerics.c2 D (d 0) (d 1) (d 2) (d 3) (d 4) (d 5) (B 0) (B 1) (B 2) (B 3) (B 4) (B 5) s (C 0) (C 1) (C 2) (C 3) (C 4) (C 5) t z (h 1 0) (h 2 0) (h 2 1) (h 3 0) (h 3 1) (h 3 2) (h 4 0) (h 4 1) (h 4 2) (h 4 3) (h 5 0) (h 5 1) (h 5 2) (h 5 3) (h 5 4) (F 1 0) (F 2 0) (F 2 1) (F 3 0) (F 3 1) (F 3 2) (F 4 0) (F 4 1) (F 4 2) (F 4 3) (F 5 0) (F 5 1) (F 5 2) (F 5 3) (F 5 4)/(D*√D)
lemma chv:Numerics.ch 0=ch 0∧Numerics.ch 1=ch 1∧Numerics.ch 2=ch 2∧Numerics.ch 3=ch 3∧Numerics.ch 4=ch 4∧Numerics.ch 5=ch 5:=⟨rfl,rfl,rfl,rfl,rfl,rfl⟩
lemma K1e (A B s):K1 (DH A) (dH A) B s=E1 A B s/(DD A*√(DD A)):=by
 simp only [DHe,dHe,K1,Numerics.c1,E1,b1,ww,Numerics.cp,chv,Fin.sum_univ_six];ring
lemma K2e (A B C s t z F):K2 (DH A) (dH A) B C s t z (hh A) F=E2 A B C s t z F/(DD A*√(DD A)):=by
 have w (a):Numerics.cp*√(DD A/dd A a)=ww A a:=rfl
 rw [DHe,dHe,K2];refine congrArg (·/(DD A*√(DD A))) ?_
 simp +decide only [Numerics.c2,E2,b1,w,chv,Fin.sum_univ_six,h0,hs A 0 1,hs A 0 2,hs A 1 2,hs A 0 3,hs A 1 3,hs A 2 3,hs A 0 4,hs A 1 4,hs A 2 4,hs A 3 4,hs A 0 5,hs A 1 5,hs A 2 5,hs A 3 5,hs A 4 5,if_true,if_false];ring
lemma e1e (i j p):e1 i j p=E1 (AZ i j p) (BB (AA i)) (TT (AA i)-up)/(DD (AZ i j p)*√(DD (AZ i j p))):=by rw [←K1e];/-> ⊢ e1 i j p = K1 (DH (AZ i j p)) (dH (AZ i j p)) (BB (AA i)) (TT (AA i) - up) -/ rfl
lemma e2e (i j) (p:Fin 6) (h:Good (AZ i j p)):e2 i j p=E2 (AZ i j p) (BB (AA i)) (fun a=>bb j (pm p a)) (TT (AA i)-mid) (TT (AA j)-mid) ((mid+9/8)^2) (AS (AZ i j p))/(DD (AZ i j p)*√(DD (AZ i j p))):=by 
 have e:e2 i j p=(fun A=>K2 (DH A) (dH A) (BB (AA i)) (fun a=>bb j (pm p a)) (TT (AA i)-mid) (TT (AA j)-mid) ((mid+9/8)^2) (hh A) fun a b=>√(dH A a)*√(dH A b)*Numerics.xx (DH A*hh A a b) (if zz i j p a b then 0 else CH A a b)) (AZ i j p):=by rfl
 rw [e];beta_reduce;rw [K2e,DHe,dHe]
 have Z:=@zk i j p
 --> Z : ∀ {a b : Fin 6}, zz i j ↑p ↑a ↑b → DD (AZ i j ↑p) * hh (AZ i j ↑p) a b = dd (AZ i j ↑p) a * dd (AZ i j ↑p) b
 --> ⊢ (long)
 generalize AZ i j p=A at *
 --> A : V6;  h : Good A;  e : e2 i j ↑p = … A
 --> Z : ∀ {a b : Fin 6}, zz i j ↑p ↑a ↑b → DD A * hh A a b = dd A a * dd A b
 --> ⊢ (E2 A (BB (AA i)) (fun a => bb j (pm ↑p ↑a)) (TT (AA i) - mid) (TT (AA j) - mid) ((mid + 9 / 8) ^ 2) fun a b => √(dd A a) * √(dd A b) * Numerics.xx (DD A * hh A a b) (if zz i j ↑p ↑a ↑b then 0 else CH A a b)) / (DD A * √(DD A)) = E2 A (BB (AA i)) (fun a => bb j (pm ↑p ↑a)) (TT (AA i) - mid) (TT (AA j) - mid) ((mid + 9 / 8) ^ 2) (AS A) / (DD A * √(DD A))
 have k (a b:Fin 6) (l:b.1 < a.1):√(dd A a)*√(dd A b)*Numerics.xx (DD A*hh A a b) (if zz i j p a b then 0 else CH A a b)=AS A a b:=by
  have c:=CHe A a b l
  --> c : dd A a * dd A b = DD A * hh A a b + CH A a b ^ 2
  have:(if zz i j p a b then 0 else CH A a b)=CH A a b:=ite_eq_right_iff.2 fun z=>(pow_eq_zero_iff two_ne_zero |>.1 (by linarith [Z z])).symm
  rw [this,←sqrt_mul (h.2.1 a).le,AS,c,xxe (mul_pos h.1 (h.2.2 a b (by omega)))]
 simp +contextual only [E2,k]
lemma okk {i j} {p:Fin 6} (h:ok i j p=0):Ok (AZ i j p):=by
 have k:(fun A=>0<DH A∧0<dH A 0∧0<dH A 1∧0<dH A 2∧0<dH A 3∧0<dH A 4∧0<dH A 5∧0<hh A 1 0∧0<hh A 2 0∧0<hh A 2 1∧0<hh A 3 0∧0<hh A 3 1∧0<hh A 3 2∧0<hh A 4 0∧0<hh A 4 1∧0<hh A 4 2∧0<hh A 4 3∧0<hh A 5 0∧0<hh A 5 1∧0<hh A 5 2∧0<hh A 5 3∧0<hh A 5 4) (AZ i j p):=by
  by_contra n;/-> n : ¬(fun A => 0 < DH A ∧ 0 < dH A 0 ∧ 0 < dH A 1 ∧ 0 < dH A 2 ∧ 0 < dH A 3 ∧ 0 < dH A 4 ∧ 0 < dH A 5 ∧ 0 < hh A 1 0 ∧ 0 < hh A 2 0 ∧ 0 < hh A 2 1 ∧ 0 < hh A 3 0 ∧ 0 < hh A 3 1 ∧ 0 < hh A 3 2 ∧ 0 < hh A 4 0 ∧ 0 < hh A 4 1 ∧ 0 < hh A 4 2 ∧ 0 < hh A 4 3 ∧ 0 < hh A 5 0 ∧ 0 < hh A 5 1 ∧ 0 < hh A 5 2 ∧ 0 < hh A 5 3 ∧ 0 < hh A 5 4) (AZ i j ↑p)  ⊢ False -/ exact one_ne_zero ((if_neg n).symm.trans h)
 generalize AZ i j p=A at *
 --> A : V6
 --> k : 0 < DH A ∧ 0 < dH A 0 ∧ 0 < dH A 1 ∧ 0 < dH A 2 ∧ 0 < dH A 3 ∧ 0 < dH A 4 ∧ 0 < dH A 5 ∧ 0 < hh A 1 0 ∧ 0 < hh A 2 0 ∧ 0 < hh A 2 1 ∧ 0 < hh A 3 0 ∧ 0 < hh A 3 1 ∧ 0 < hh A 3 2 ∧ 0 < hh A 4 0 ∧ 0 < hh A 4 1 ∧ 0 < hh A 4 2 ∧ 0 < hh A 4 3 ∧ 0 < hh A 5 0 ∧ 0 < hh A 5 1 ∧ 0 < hh A 5 2 ∧ 0 < hh A 5 3 ∧ 0 < hh A 5 4
 --> ⊢ Ok A
 simp only [DHe,dHe] at k
 --> k : 0 < DD A ∧ 0 < dd A 0 ∧ 0 < dd A 1 ∧ 0 < dd A 2 ∧ 0 < dd A 3 ∧ 0 < dd A 4 ∧ 0 < dd A 5 ∧ …
 have g:Good A:=⟨k.1,fun a=>by fin_cases a <;> simp [k],fun a b n=>by
  --> a b : Fin 6;  n : a ≠ b  ⊢ 0 < hh A a b
  fin_cases a <;> fin_cases b <;> first | exact absurd rfl n | (simp [k];done) | (rw [hs];simp [k])⟩
 refine ⟨g,fun a b=>?_⟩
 --> a b : Fin 6  ⊢ DD A * hh A a b ≤ dd A a * dd A b
 rcases lt_trichotomy a b with l|rfl|l
 --> l : a < b
 · rw [hs];/-> ⊢ DD A * hh A b a ≤ dd A a * dd A b -/ linarith [CHe A b a l,sq_nonneg (CH A b a)]
 --> ⊢ DD A * hh A a a ≤ dd A a * dd A a
 · exact (g.dg a).le
 --> l : b < a
 · linarith [CHe A a b l,sq_nonneg (CH A a b)]
lemma Good.perm {A} (h:Good A) (p):Good (A∘PM p):=by
 have H (a b):hh (A∘PM p) a b=hh A (PM p a) (PM p b):=by fin_cases p <;> fin_cases a <;> fin_cases b <;> simp [hh,PM] <;> ring
 have B:∀p,Function.Bijective (PM p):=by decide
 have d (a):dd (A∘PM p) a=dd A (PM p a):=congrArg (·/2) (Fintype.sum_bijective _ (B p) _ _ fun b=>by rw [H];/-> a b : Fin 6  ⊢ hh A (PM p a) (PM p b) * (A ∘ PM p) b = hh A (PM p a) (PM p b) * A (PM p b) -/ rfl)
 have D:DD (A∘PM p)=DD A:=congrArg (·/3) (Fintype.sum_bijective _ (B p) _ _ fun b=>by rw [d];/-> b : Fin 6  ⊢ dd A (PM p b) * (A ∘ PM p) b = dd A (PM p b) * A (PM p b) -/ rfl)
 exact ⟨D ▸ h.1,fun a=>d a ▸ h.2.1 _,fun a b n=>H a b ▸ h.2.2 _ _ ((B p).1.ne n)⟩
lemma ze {A} (h:Good A) (e):ZZ A*e=√π^9*(e/(DD A*√(DD A))):=by rw [ZZ,pow_succ (√(DD A)),sq_sqrt h.1.le];/-> ⊢ √π ^ 9 / (DD A * √(DD A)) * e = √π ^ 9 * (e / (DD A * √(DD A))) -/ ring
lemma negs {n} {c:ℕ→ℝ} {F:ℕ→ℕ→X→ℝ} {e:ℕ→ℕ→ℝ} (N:(∑i∈Finset.range n,c i*∑j∈Finset.range (i+1),((if j=i then 1 else 2:ℕ):ℝ)*c j*e i j)<0) (I:∀i<n,∀j<n,Integrable (F i j)) (S:∀i<n,∀j<n,∫ x,F i j x=∫ x,F j i x) (E:∀i<n,∀j < i+1,∫ x,F i j x=6*√π^9*e i j):∫ x,∑i∈Finset.range n,c i*∑j∈Finset.range n,c j*F i j x<0:=by
 rw [(HI.sum _ fun i a=>(HI.sum _ fun j b=>(hi (I i (Finset.mem_range.1 a) j (Finset.mem_range.1 b))).mul (c j)).mul (c i)).2,tri n c _ S]
 --> ⊢ ∑ i ∈ Finset.range n, c i * ∑ j ∈ Finset.range (i + 1), ↑(if j = i then 1 else 2) * c j * ∫ (x : X), F i j x < 0
 refine lt_of_eq_of_lt ?_ (mul_neg_of_pos_of_neg (show 0<6*√π^9 by positivity) N)
 --> ⊢ … = 6 * √π ^ 9 * ∑ i ∈ Finset.range n, c i * ∑ j ∈ Finset.range (i + 1), ↑(if j = i then 1 else 2) * c j * e i j
 simp only [Finset.mul_sum]
 --> ⊢ ∑ x ∈ Finset.range n, ∑ i ∈ Finset.range (x + 1), c x * (↑(if i = x then 1 else 2) * c i * ∫ (x_1 : X), F x i x_1) = ∑ x ∈ Finset.range n, ∑ i ∈ Finset.range (x + 1), 6 * √π ^ 9 * (c x * (↑(if i = x then 1 else 2) * c i * e x i))
 exact Finset.sum_congr rfl fun i a=>Finset.sum_congr rfl fun j b=>by rw [E i (Finset.mem_range.1 a) j (Finset.mem_range.1 b)];/-> i : ℕ;  a : i ∈ Finset.range n;  j : ℕ;  b : j ∈ Finset.range (i + 1)  ⊢ c i * (↑(if j = i then 1 else 2) * c j * (6 * √π ^ 9 * e i j)) = 6 * √π ^ 9 * (c i * (↑(if j = i then 1 else 2) * c j * e i j)) -/ ring
lemma fin (H:Facts):Claim (96610*(2*mid+9/8))∧¬Claim (96610*up):=by
 obtain ⟨K,N1,N2,_⟩:=H
 --> K : ∀ i < nn, ∀ j < i + 1, ∀ p < 6, ok i j p = 0
 --> N1 : ∑ i ∈ Finset.range nn, cc i * ∑ j ∈ Finset.range (i + 1), ↑(if j = i then 1 else 2) * cc j * ∑ p ∈ Finset.range 6, e1 i j p < 0
 --> N2 : ∑ i ∈ Finset.range nn, cc i * ∑ j ∈ Finset.range (i + 1), ↑(if j = i then 1 else 2) * cc j * ∑ p ∈ Finset.range 6, e2 i j p < 0
 --> right✝ : True
 have k (i a j b) (p:Fin 6):=okk (K i a j b p p.2)
 --> k : ∀ i < nn, ∀ j < i + 1, ∀ (p : Fin 6), Ok (AZ i j ↑p)
 have o (i) (a:i<nn) (p):Op (gg (AA i∘PM p)) (Hg (AA i∘PM p)):=by
  have:=(k i a i (by omega) 0).1
  --> this : Good (AZ i i ↑0)
  rw [aze,show PM 0=id by decide] at this
  --> this : Good (AA i + AA i ∘ id)
  exact opg (this.perm p)
 let f:=fun i=>SS (gg (AA i));let r:=fun i=>SS (Hg (AA i))
 have O (i) (a:i<nn):Op (f i) (r i):=by
  have:=ops Finset.univ (fun _=>1) fun p _=>o i a p
  --> this : Op (fun x => ∑ i_1, 1 * gg (AA i ∘ PM i_1) x) fun x => ∑ i_1, 1 * Hg (AA i ∘ PM i_1) x
  simp only [one_mul,gperm,hperm] at this;/-> this : Op (fun x => ∑ x_1, gg (AA i) (x ∘ PS (iv x_1))) fun x => ∑ x_1, Hg (AA i) (x ∘ PS (iv x_1)) -/ exact this
 have lg (i a p):=(o i a p).1.l
 --> lg : ∀ i < nn, ∀ (p : Fin 6), L2 (gg (AA i ∘ PM p))
 simp only [funext (gperm _ _)] at lg
 --> lg : ∀ i < nn, ∀ (p : Fin 6), L2 fun x => gg (AA i) (x ∘ PS (iv p))
 have lh (i a s p):=(o i a p).m s
 --> lh : ∀ i < nn, ∀ (s : ℝ) (p : Fin 6), L2 fun x => Hg (AA i ∘ PM p) x - s * gg (AA i ∘ PM p) x
 simp only [gperm,hperm] at lh
 --> lh : ∀ i < nn, ∀ (s : ℝ) (p : Fin 6), L2 fun x => Hg (AA i) (x ∘ PS (iv p)) - s * gg (AA i) (x ∘ PS (iv p))
 have R (i s x):r i x-s*f i x=SS (fun x=>Hg (AA i) x-s*gg (AA i) x) x:=by simp [r,f,SS,Finset.mul_sum]
 have A:=negs (F:=fun i j x=>(r i x-up*f i x)*f j x) N1 (fun i a j b=>(ml ((O i a).m _) (O j b).1.l).1) (fun i a j b=>by
  --> i : ℕ;  a : i < nn;  j : ℕ;  b : j < nn
  --> ⊢ ∫ (x : X), (r i x - up * f i x) * f j x = ∫ (x : X), (r j x - up * f j x) * f i x
  rw [←(O i a).2.2 _ (O j b).1,←(O j b).2.2 _ (O i a).1];simp only [QQ,bd,mul_comm,mul_left_comm,mul_assoc]) (fun i a j b=>by
  --> i : ℕ;  a : i < nn;  j : ℕ;  b : j < i + 1
  --> ⊢ ∫ (x : X), (r i x - up * f i x) * f j x = 6 * √π ^ 9 * ∑ p ∈ Finset.range 6, e1 i j p
  simp only [R];rw [(ssi (f:=fun x=>Hg (AA i) x-up*gg (AA i) x) (lh i a up) (lg j (by omega))).2,mul_assoc,Finset.sum_range,Finset.mul_sum _ _ (√π^9)]
  --> ⊢ 6 * ∑ p, ∫ (x : X), (Hg (AA i) x - up * gg (AA i) x) * gg (AA j) (x ∘ PS (iv p)) = 6 * ∑ i_1, √π ^ 9 * e1 i j ↑i_1
  congr 1;refine Finset.sum_congr rfl fun p _=>?_
  --> p : Fin 6;  x✝ : p ∈ Finset.univ
  --> ⊢ ∫ (x : X), (Hg (AA i) x - up * gg (AA i) x) * gg (AA j) (x ∘ PS (iv p)) = √π ^ 9 * e1 i j ↑p
  rw [e1e,←ze (k i a j b p).1]
  --> ⊢ … = ZZ (AZ i j ↑p) * E1 (AZ i j ↑p) (BB (AA i)) (TT (AA i) - up)
  exact ((I1 (k i a j b p).1 _ _).to (fun x=>by rw [aze,ga,←gperm,Hg];ring) rfl).2)
 --> A : ∫ (x : X), ∑ i ∈ Finset.range nn, cc i * ∑ j ∈ Finset.range nn, cc j * ((r i x - up * f i x) * f j x) < 0
 have B:=negs (F:=fun i j x=>(r i x-mid*f i x)*(r j x-mid*f j x)+ -(mid+9/8)^2*(f i x*f j x)) N2 (fun i a j b=>((ml ((O i a).m _) ((O j b).m _)).add ((ml (O i a).1.l (O j b).1.l).mul _)).1) (fun i a j b=>by congr 1;ext x;ring) (fun i a j b=>by
  --> i : ℕ;  a : i < nn;  j : ℕ;  b : j < i + 1
  --> ⊢ ∫ (x : X), (r i x - mid * f i x) * (r j x - mid * f j x) + -(mid + 9 / 8) ^ 2 * (f i x * f j x) = 6 * √π ^ 9 * ∑ p ∈ Finset.range 6, e2 i j p
  have c:j<nn:=by omega
  simp only [R]
  --> ⊢ ∫ (x : X), SS (fun x => Hg (AA i) x - mid * gg (AA i) x) x * SS (fun x => Hg (AA j) x - mid * gg (AA j) x) x + … = …
  refine ((ssi (f:=fun x=>Hg (AA i) x-mid*gg (AA i) x) (g:=fun x=>Hg (AA j) x-mid*gg (AA j) x) (lh i a mid) (lh j c mid)).add ((ssi (lg i a) (lg j c)).mul _)).2.trans ?_
  --> ⊢ (6 * ∑ p, ∫ (x : X), (Hg (AA i) x - mid * gg (AA i) x) * (Hg (AA j) (x ∘ PS (iv p)) - mid * gg (AA j) (x ∘ PS (iv p)))) + -(mid + 9 / 8) ^ 2 * (6 * ∑ p, ∫ (x : X), gg (AA i) x * gg (AA j) (x ∘ PS (iv p))) = …
  rw [mul_left_comm,←mul_add,mul_assoc,Finset.sum_range];congr 1
  --> ⊢ (∑ p, …) + -(mid + 9 / 8) ^ 2 * … = √π ^ 9 * ∑ i_1, e2 i j ↑i_1
  simp only [Finset.mul_sum,←Finset.sum_add_distrib];refine Finset.sum_congr rfl fun p _=>?_
  --> p : Fin 6;  x✝ : p ∈ Finset.univ  ⊢ (∫ (x : X), …) + -(mid + 9 / 8) ^ 2 * … = √π ^ 9 * e2 i j ↑p
  have u:=lh i a mid 0;have v:=lg i a 0
  --> u : L2 fun x => Hg (AA i) (x ∘ PS (iv 0)) - mid * gg (AA i) (x ∘ PS (iv 0))
  --> v : L2 fun x => gg (AA i) (x ∘ PS (iv 0))
  simp only [show PS (iv 0)=id by decide,Function.comp_id] at u v
  --> u : L2 fun x => Hg (AA i) x - mid * gg (AA i) x;  v : L2 fun x => gg (AA i) x
  rw [e2e i j p (k i a j b p).1,←ze (k i a j b p).1,←((ml u (lh j c mid p)).add ((ml v (lg j c p)).mul _)).2]
  --> ⊢ ∫ (x : X), (fun x => … + -(mid + 9 / 8) ^ 2 * (gg (AA i) x * gg (AA j) (x ∘ PS (iv p)))) x = ZZ (AZ i j ↑p) * E2 (AZ i j ↑p) (BB (AA i)) (fun a => bb j (pm ↑p ↑a)) (TT (AA i) - mid) (TT (AA j) - mid) ((mid + 9 / 8) ^ 2) (AS (AZ i j ↑p))
  exact ((I2 (k i a j b p) _ _ _ _ _).to (fun x=>by rw [aze,ga,←gperm,←hperm,Hg,Hg,bp,tp];ring) rfl).2)
 --> B : ∫ (x : X), ∑ i ∈ Finset.range nn, cc i * ∑ j ∈ Finset.range nn, cc j * ((r i x - mid * f i x) * (r j x - mid * f j x) + -(mid + 9 / 8) ^ 2 * (f i x * f j x)) < 0
 have P:=ops (Finset.range nn) cc fun i a=>O i (Finset.mem_range.1 a)
 --> P : Op (fun x => ∑ i ∈ Finset.range nn, cc i * f i x) fun x => ∑ i ∈ Finset.range nn, cc i * r i x
 have M (u v:ℕ→ℝ):∑i∈Finset.range nn,cc i*∑j∈Finset.range nn,cc j*(u i*v j)=(∑i∈Finset.range nn,cc i*u i)*∑i∈Finset.range nn,cc i*v i:=by
  rw [Finset.sum_mul_sum];/-> ⊢ … = ∑ i ∈ Finset.range nn, ∑ j ∈ Finset.range nn, cc i * u i * (cc j * v j) -/ simp only [Finset.mul_sum,mul_assoc,mul_left_comm]
 have Z (s) (u:ℕ→ℝ):∑i∈Finset.range nn,cc i*(s*u i)=s*∑i∈Finset.range nn,cc i*u i:=by simp only [Finset.mul_sum,mul_left_comm]
 simp only [mul_add,Finset.sum_add_distrib,Z (-(mid+9/8)^2),M] at A B
 --> A : ∫ (x : X), (∑ i ∈ Finset.range nn, cc i * (r i x - up * f i x)) * ∑ i ∈ Finset.range nn, cc i * f i x < 0
 --> B : ∫ (x : X), (∑ i ∈ Finset.range nn, cc i * (r i x - mid * f i x)) * ∑ i ∈ Finset.range nn, cc i * (r i x - mid * f i x) + -(mid + 9 / 8) ^ 2 * ((∑ i ∈ Finset.range nn, cc i * f i x) * ∑ i ∈ Finset.range nn, cc i * f i x) < 0
 simp only [mul_sub (cc _),Finset.sum_sub_distrib,Z,neg_mul,←sub_eq_add_neg] at A B
 --> A : ∫ (x : X), (∑ x_1 ∈ Finset.range nn, cc x_1 * r x_1 x - up * ∑ i ∈ Finset.range nn, cc i * f i x) * ∑ i ∈ Finset.range nn, cc i * f i x < 0
 --> B : ∫ (x : X), (∑ x_1 ∈ Finset.range nn, cc x_1 * r x_1 x - mid * ∑ i ∈ Finset.range nn, cc i * f i x) * (∑ x_1 ∈ Finset.range nn, cc x_1 * r x_1 x - mid * ∑ i ∈ Finset.range nn, cc i * f i x) - (mid + 9 / 8) ^ 2 * … < 0
 have U:=(P.2.2 _ P.1 up).trans_lt A
 --> U : (QQ up (fun x => ∑ i ∈ Finset.range nn, cc i * f i x) fun x => ∑ i ∈ Finset.range nn, cc i * f i x) < 0
 have L:=low fun g t=>temple P.1 P.2.1 P.2.2 (by norm_num [mid]) (by norm_num [up]) U B t
 --> L : ∀ (f : (Fin 4 → Space) → ℝ), particles.IsState f → 96610 * (2 * mid + 9 / 8) ≤ particles.energy f
 obtain ⟨C,T,Y,l⟩:=cutoff
 --> C : ℕ → (X → ℝ) → X → ℝ;  T : ∀ (n : ℕ) (f : X → ℝ), Ad f → Te (C n f)
 --> Y : ∀ (n : ℕ) (f : X → ℝ), Sy f → Sy (C n f)
 --> l : ∀ (s : ℝ) (f g : X → ℝ), Ad f → Ad g → Tendsto (fun n => QQ s (C n f) (C n g)) atTop (𝓝 (QQ s f g))
 obtain ⟨n,h⟩:=((l up _ _ P.1 P.1).eventually (gt_mem_nhds U)).exists
 --> n : ℕ
 --> h : QQ up (C n fun x => ∑ i ∈ Finset.range nn, cc i * f i x) (C n fun x => ∑ i ∈ Finset.range nn, cc i * f i x) < 0
 obtain ⟨g,s,e⟩:=upp (T n _ P.1) (Y n _ fun p x=>by simp only [f,ssy _ p x]) h
 --> g : (Fin 4 → Space) → ℝ;  s : particles.IsState g;  e : particles.energy g < 96610 * up
 have b:96610*(2*mid+9/8)∈lowerBounds (particles.energy '' {f|particles.IsState f}):=by rintro _ ⟨f,h,rfl⟩;exact L f h
 exact ⟨le_csInf ⟨_,g,s,rfl⟩ b,not_le.2 ((csInf_le ⟨_,b⟩ ⟨g,s,rfl⟩).trans_lt e)⟩

theorem main : Facts → Claim (-124228.9638386407937600) ∧ ¬Claim (-124228.963260416031920) := by
 intro h
 --> h : Facts
 have a:(-124228.9638386407937600:ℝ)=96610*(2*mid+9/8):=by norm_num [mid]
 have b:(-124228.963260416031920:ℝ)=96610*up:=by norm_num [up]
 rw [a,b];/-> ⊢ Claim (96610 * (2 * mid + 9 / 8)) ∧ ¬Claim (96610 * up) -/ exact fin h
```
